# An eightfold optical quasicrystal: bounds proved in Lean

## Problem

I want a rigorous lower bound on the energy of an atom in an infinite two-dimensional optical quasicrystal with eightfold symmetry, made by four standing waves whose directions are 45 degrees apart. The Hamiltonian is H = −∇² + 1.5 Σ sin²(x cos(jπ/4) + y sin(jπ/4)) on the whole plane, summed over j = 0, 1, 2 and 3. Lengths are in units of the inverse wavenumber of the laser, and energies in units of its recoil energy. The potential has no period, so Bloch's theorem doesn't apply. At this depth the lowest state still extends over the whole plane, though it localises in a deeper lattice. The known value, from my own calculation with a million plane waves, is 2.704709865641.

## Result

The exact value is 2.704709865641474176970661241853074056628047014048830471560526967127533726207246… The proved lower and upper bounds agree to 634 decimal places. The bounds differ by 3.1e-636 of the upper one. The known value quoted above is only approximate.

## The claim in Lean 4

```lean
import Mathlib

open MeasureTheory

abbrev Space := EuclideanSpace ℝ (Fin 2)

/-- Each standing wave's depth, in recoil energies. -/
noncomputable def depth : ℝ := 1.5

/-- The number of standing waves. -/
abbrev waves : ℕ := 4

/-- The potential of standing waves whose directions are evenly spaced. -/
noncomputable def potential (x : Space) : ℝ :=
  depth * ∑ j ∈ Finset.range waves,
    Real.sin (x 0 * Real.cos (j * Real.pi / waves) + x 1 * Real.sin (j * Real.pi / waves)) ^ 2

/-- The square of the gradient of `ψ` at `x`. -/
noncomputable def gradSq (ψ : Space → ℝ) (x : Space) : ℝ :=
  ∑ k, fderiv ℝ ψ x (EuclideanSpace.single k 1) ^ 2

/-- Every state, anywhere in the plane, has energy at least `bound`. -/
def Claim (bound : ℝ) : Prop :=
  ∀ ψ : Space → ℝ, ContDiff ℝ (⊤ : ℕ∞) ψ → HasCompactSupport ψ →
    bound * ∫ x, ψ x ^ 2 ≤ ∫ x, (gradSq ψ x + potential x * ψ x ^ 2)
```

## Numerical facts

These assertions were checked in ball arithmetic. The proof assumes them, as the proposition `Facts` about exact real numbers, with their definitions in the namespace `Numerics`. A body of `...` stands for an array in the certificate.

```python
bits = 2154

# Part 1. A trial function. Nothing in the proof depends on what this part computes.
def constant(t: Nat, q: Nat) -> Nat: ...
def core(i: Nat) -> Nat: ...
def coreBase(h: Nat) -> Nat: ...
def growth(i: Nat) -> Nat: ...
def apart(a: Nat, b: Nat) -> Nat:
    return a - b + (b - a)
def drift(s: Nat) -> Nat:
    return (s * 2456966 + 1025771) // 1048576
def wordCode(b: Nat, n: Nat) -> Nat:
    s = b % 166 + 8179 - n // 14
    p = b // 37848 % 174 + 27300 - drift(s)
    m = 2 * n + (b // 6585552 + p) % 2
    return p * 281474976710656 + s * 4294967296 + (m + 8192) * 65536 + b // 166 % 228 + 8078 - m * 1482910 // 1048576
def inWedge(c: Nat) -> Nat:
    s = c // 4294967296 % 65536 * 8 + 6 + c % 2
    a = c // 281474976710656 + s
    return 1 if c // 65536 % 65536 + 65536 <= a and apart(s, 65536) + apart(c % 65536, 8192) + 147456 <= 2 * a else 0
def columnEnd(b: Nat, n: Nat) -> Nat:
    return 0 if n == 0 else n if inWedge(wordCode(b, n - 1)) == 1 else columnEnd(b, n - 1)
def columnFrom(b: Nat, e: Nat, n: Nat) -> Nat:
    return 0 if n == 0 else n if inWedge(wordCode(b, e - n)) == 1 else columnFrom(b, e, n - 1)
def longest(b: Nat) -> Nat:
    return min((b % 166 * 69 + b // 166 % 228 * 10 + 5513) // 64 - 64, 171)
def columnSize(b: Nat) -> Nat:
    e = columnEnd(b, longest(b))
    return columnFrom(b, e, e)
def columnsSize(b: Nat, n: Nat) -> Nat:
    return 0 if n == 0 else columnSize(b + n - 1) + columnsSize(b, n - 1)
@table(6426864)
def reached(s: Nat) -> Nat:
    return 0 if s < 79344 else reached(s - 79344) + growth((s - 79344) // 8) // 256 ** (s % 8) % 256
def step(c: Nat, k: Nat) -> Nat:
    d = c + k % 2 * 2 - 1
    return c + k * 562949953421312 - 281474976710656 if k < 2 else c + k * 131072 - 327680 if k < 4 else d + c % 2 * 562949953421312 - 281474976710656 if k < 6 else d + 281474976710656 - c % 2 * 562949953421312 if k < 8 else d + 281470681743360 - c % 2 * 562941363486720
def siteCode(a: Nat, b: Nat, c: Nat, d: Nat) -> Nat:
    s = d + 65536 - b
    return ((a + 71680 - s) * 281474976710656 + s // 8 * 4294967296 + (c + 6144) * 65536 + b + d + 4096) * 4 + s % 8 // 2
def signedCode(a: Nat, b: Nat, c: Nat, d: Nat) -> Nat:
    return siteCode(4096 - a, 4096 - b, 4096 - c, 4096 - d) if a < 2048 else siteCode(a, b, c, d)
def twin(w: Nat, f: Nat) -> Nat:
    s = w // 4294967296 % 65536 * 8 + 2 * f + w % 2
    a = w // 281474976710656 + s - 71680
    b = (w % 65536 + 61440 - s) // 2
    c = w // 65536 % 65536 - 6144
    d = (w % 65536 + s - 69632) // 2
    m = max(max(apart(a, 2048), apart(b, 2048)), max(apart(c, 2048), apart(d, 2048)))
    return signedCode(a, b, c, d) if apart(a, 2048) == m else signedCode(b, c, d, 4096 - a) if apart(b, 2048) == m else signedCode(c, d, 4096 - a, 4096 - b) if apart(c, 2048) == m else signedCode(d, 4096 - a, 4096 - b, 4096 - c)
def unit(f: Nat) -> Nat:
    return (1 + f % 2 * 65535) * (1 + f // 2 % 2 * 4294967295)
def mix(q0: Nat, q1: Nat, q2: Nat, q3: Nat, w0: Nat, w1: Nat, w2: Nat, w3: Nat) -> Nat:
    return 0 if min(min(w0, w1), min(w2, w3)) == 0 else w0 // unit(q0) % 65536 + w1 // unit(q1) % 65536 * 65536 + w2 // unit(q2) % 65536 * 4294967296 + w3 // unit(q3) % 65536 * 281474976710656

def cellA(q: Nat) -> Nat:
    return q
def radiusA(q: Nat) -> Nat:
    return 0 * apart(q // 228 % 174 * 2 + 1, 174) ** 2 * apart(q % 228 * 2 + 1, 228) ** 2
def segmentA(s: Nat) -> Nat:
    g = cellA(s // 3173760 * 39672 + s % 39672)
    t = s % 3173760 // 39672 * 79344 + g
    return columnsSize(g * 166 + reached(t), reached(t + 79344) - reached(t)) if radiusA(s) < 1000000 else 0
@table(6347520)
def startA(s: Nat) -> Nat:
    return 0 if s % 3173760 == 0 else startA(s - 1) + segmentA(s - 1)
def levelA(g: Nat, a: Nat, l: Nat, n: Nat) -> Nat:
    return l if n == 0 else levelA(g, a, l + n if l + n <= 79 and reached((l + n) * 79344 + g) <= a else l, n // 2)
def entryA(q: Nat, a: Nat, l: Nat) -> Nat:
    g = cellA(q)
    f = reached(l * 79344 + g)
    e = columnEnd(g * 166 + a, longest(g * 166 + a))
    return (startA(q // 39672 * 3173760 + l * 39672 + q % 39672) + columnsSize(g * 166 + f, a - f)) * 1048576 + (e - columnFrom(g * 166 + a, e, e)) * 1024 + e
@table(13171104)
def columnA(t: Nat) -> Nat:
    l = levelA(cellA(t // 166), t % 166, 0, 64)
    return 9007199254742015 if radiusA(t // 166) >= 1000000 else 4503599627371519 if l == 79 else entryA(t // 166, t % 166, l)
def placeA(w: Nat) -> Nat:
    c = w if w % 4294967296 >= 536870912 else w + 1073758208 - w % 4294967296 * 2
    n = c // 131072 % 4096
    r = columnA((((c // 281474976710656 + c // 65536) % 2 * 174 + min((c // 281474976710656 + (c // 4294967296 % 65536 * 2456966 + 1025771) // 1048576) - 27300, 173)) * 228 + min((c % 65536 + c // 65536 % 8192 * 1482910 // 1048576) - 8078, 227)) * 166 + min(c // 4294967296 % 65536 + n // 14 - 8179, 165))
    return r // 1048576 + n - r // 1024 % 1024 if r // 1024 % 1024 <= n and n < r % 1024 else c
def nearA(c: Nat, k: Nat) -> Nat:
    return placeA(step(c, k))
def twinA(c: Nat, f: Nat) -> Nat:
    t = twin(c, f)
    return placeA(t // 4) * 4 + t % 4
def searchA(k: Nat, w: Nat, s: Nat, n: Nat) -> Nat:
    return s if n == 0 else searchA(k, w, s + n if s + n < 3173760 and startA(k * 3173760 + s + n) <= w else s, n // 2)
def scanA(w: Nat, t: Nat, n: Nat) -> Nat:
    return t if n == 0 else t if w + columnA(t) // 1024 % 1024 < columnA(t) // 1048576 + columnA(t) % 1024 else scanA(w, t + 1, n - 1)
def findA(k: Nat, w: Nat) -> Nat:
    v = min(w, 84164511 if k == 0 else 82259413)
    s = searchA(k, v, 0, 2097152)
    q = k * 39672 + s % 39672
    return scanA(v, q * 166 + reached(s // 39672 * 79344 + cellA(q)), 166)
@table(5260284)
def hintA(m: Nat) -> Nat:
    return findA(m // 2630142, m % 2630142 * 32) * 4294967296 + findA(m // 2630142, m % 2630142 * 32 + 31)
def wordA(k: Nat, w: Nat) -> Nat:
    u = hintA(k * 2630142 + w // 32)
    f = columnA(u // 4294967296)
    t = u // 4294967296 if w + f // 1024 % 1024 < f // 1048576 + f % 1024 else u % 4294967296 if columnA(u % 4294967296) // 1048576 <= w else findA(k, w)
    r = f if t == u // 4294967296 else columnA(t)
    return wordCode(t, r // 1024 % 1024 + w - r // 1048576)

def cellZ(q: Nat) -> Nat:
    return (q // 672 * 174 + q // 28 % 24 + 75) * 228 + q % 28 + 100
def radiusZ(q: Nat) -> Nat:
    return 2183 * apart(q // 28 % 24 * 2 + 1, 24) ** 2 + 1385 * apart(q % 28 * 2 + 1, 28) ** 2
def segmentZ(s: Nat) -> Nat:
    g = cellZ(s // 53760 * 672 + s % 672)
    t = s % 53760 // 672 * 79344 + g
    return columnsSize(g * 166 + reached(t), reached(t + 79344) - reached(t)) if radiusZ(s) < 1000000 else 0
@table(107520)
def startZ(s: Nat) -> Nat:
    return 0 if s % 53760 == 0 else startZ(s - 1) + segmentZ(s - 1)
def levelZ(g: Nat, a: Nat, l: Nat, n: Nat) -> Nat:
    return l if n == 0 else levelZ(g, a, l + n if l + n <= 79 and reached((l + n) * 79344 + g) <= a else l, n // 2)
def entryZ(q: Nat, a: Nat, l: Nat) -> Nat:
    g = cellZ(q)
    f = reached(l * 79344 + g)
    e = columnEnd(g * 166 + a, longest(g * 166 + a))
    return (startZ(q // 672 * 53760 + l * 672 + q % 672) + columnsSize(g * 166 + f, a - f)) * 1048576 + (e - columnFrom(g * 166 + a, e, e)) * 1024 + e
@table(223104)
def columnZ(t: Nat) -> Nat:
    l = levelZ(cellZ(t // 166), t % 166, 0, 64)
    return 9007199254742015 if radiusZ(t // 166) >= 1000000 else 4503599627371519 if l == 79 else entryZ(t // 166, t % 166, l)
def placeZ(w: Nat) -> Nat:
    c = w if w % 4294967296 >= 536870912 else w + 1073758208 - w % 4294967296 * 2
    n = c // 131072 % 4096
    r = columnZ((((c // 281474976710656 + c // 65536) % 2 * 24 + min((c // 281474976710656 + (c // 4294967296 % 65536 * 2456966 + 1025771) // 1048576) - 27375, 23)) * 28 + min((c % 65536 + c // 65536 % 8192 * 1482910 // 1048576) - 8178, 27)) * 166 + min(c // 4294967296 % 65536 + n // 14 - 8179, 165))
    return r // 1048576 + n - r // 1024 % 1024 if r // 1024 % 1024 <= n and n < r % 1024 else c
def nearZ(c: Nat, k: Nat) -> Nat:
    return placeZ(step(c, k))
def twinZ(c: Nat, f: Nat) -> Nat:
    t = twin(c, f)
    return placeZ(t // 4) * 4 + t % 4
def searchZ(k: Nat, w: Nat, s: Nat, n: Nat) -> Nat:
    return s if n == 0 else searchZ(k, w, s + n if s + n < 53760 and startZ(k * 53760 + s + n) <= w else s, n // 2)
def scanZ(w: Nat, t: Nat, n: Nat) -> Nat:
    return t if n == 0 else t if w + columnZ(t) // 1024 % 1024 < columnZ(t) // 1048576 + columnZ(t) % 1024 else scanZ(w, t + 1, n - 1)
def findZ(k: Nat, w: Nat) -> Nat:
    v = min(w, 5362980 if k == 0 else 5287967)
    s = searchZ(k, v, 0, 32768)
    q = k * 672 + s % 672
    return scanZ(v, q * 166 + reached(s // 672 * 79344 + cellZ(q)), 166)
@table(335188)
def hintZ(m: Nat) -> Nat:
    return findZ(m // 167594, m % 167594 * 32) * 4294967296 + findZ(m // 167594, m % 167594 * 32 + 31)
def wordZ(k: Nat, w: Nat) -> Nat:
    u = hintZ(k * 167594 + w // 32)
    f = columnZ(u // 4294967296)
    t = u // 4294967296 if w + f // 1024 % 1024 < f // 1048576 + f % 1024 else u % 4294967296 if columnZ(u % 4294967296) // 1048576 <= w else findZ(k, w)
    r = f if t == u // 4294967296 else columnZ(t)
    return wordCode(cellZ(t // 166) * 166 + t % 166, r // 1024 % 1024 + w - r // 1048576)

def cellY(q: Nat) -> Nat:
    return (q // 432 * 174 + q // 24 % 18 + 78) * 228 + q % 24 + 102
def radiusY(q: Nat) -> Nat:
    return 3460 * apart(q // 24 % 18 * 2 + 1, 18) ** 2 + 2054 * apart(q % 24 * 2 + 1, 24) ** 2
def segmentY(s: Nat) -> Nat:
    g = cellY(s // 34560 * 432 + s % 432)
    t = s % 34560 // 432 * 79344 + g
    return columnsSize(g * 166 + reached(t), reached(t + 79344) - reached(t)) if radiusY(s) < 1000000 else 0
@table(69120)
def startY(s: Nat) -> Nat:
    return 0 if s % 34560 == 0 else startY(s - 1) + segmentY(s - 1)
def levelY(g: Nat, a: Nat, l: Nat, n: Nat) -> Nat:
    return l if n == 0 else levelY(g, a, l + n if l + n <= 79 and reached((l + n) * 79344 + g) <= a else l, n // 2)
def entryY(q: Nat, a: Nat, l: Nat) -> Nat:
    g = cellY(q)
    f = reached(l * 79344 + g)
    e = columnEnd(g * 166 + a, longest(g * 166 + a))
    return (startY(q // 432 * 34560 + l * 432 + q % 432) + columnsSize(g * 166 + f, a - f)) * 1048576 + (e - columnFrom(g * 166 + a, e, e)) * 1024 + e
@table(143424)
def columnY(t: Nat) -> Nat:
    l = levelY(cellY(t // 166), t % 166, 0, 64)
    return 9007199254742015 if radiusY(t // 166) >= 1000000 else 4503599627371519 if l == 79 else entryY(t // 166, t % 166, l)
def placeY(w: Nat) -> Nat:
    c = w if w % 4294967296 >= 536870912 else w + 1073758208 - w % 4294967296 * 2
    n = c // 131072 % 4096
    r = columnY((((c // 281474976710656 + c // 65536) % 2 * 18 + min((c // 281474976710656 + (c // 4294967296 % 65536 * 2456966 + 1025771) // 1048576) - 27378, 17)) * 24 + min((c % 65536 + c // 65536 % 8192 * 1482910 // 1048576) - 8180, 23)) * 166 + min(c // 4294967296 % 65536 + n // 14 - 8179, 165))
    return r // 1048576 + n - r // 1024 % 1024 if r // 1024 % 1024 <= n and n < r % 1024 else c
def nearY(c: Nat, k: Nat) -> Nat:
    return placeY(step(c, k))
def twinY(c: Nat, f: Nat) -> Nat:
    t = twin(c, f)
    return placeY(t // 4) * 4 + t % 4
def searchY(k: Nat, w: Nat, s: Nat, n: Nat) -> Nat:
    return s if n == 0 else searchY(k, w, s + n if s + n < 34560 and startY(k * 34560 + s + n) <= w else s, n // 2)
def scanY(w: Nat, t: Nat, n: Nat) -> Nat:
    return t if n == 0 else t if w + columnY(t) // 1024 % 1024 < columnY(t) // 1048576 + columnY(t) % 1024 else scanY(w, t + 1, n - 1)
def findY(k: Nat, w: Nat) -> Nat:
    v = min(w, 3470967 if k == 0 else 3422817)
    s = searchY(k, v, 0, 32768)
    q = k * 432 + s % 432
    return scanY(v, q * 166 + reached(s // 432 * 79344 + cellY(q)), 166)
@table(216936)
def hintY(m: Nat) -> Nat:
    return findY(m // 108468, m % 108468 * 32) * 4294967296 + findY(m // 108468, m % 108468 * 32 + 31)
def wordY(k: Nat, w: Nat) -> Nat:
    u = hintY(k * 108468 + w // 32)
    f = columnY(u // 4294967296)
    t = u // 4294967296 if w + f // 1024 % 1024 < f // 1048576 + f % 1024 else u % 4294967296 if columnY(u % 4294967296) // 1048576 <= w else findY(k, w)
    r = f if t == u // 4294967296 else columnY(t)
    return wordCode(cellY(t // 166) * 166 + t % 166, r // 1024 % 1024 + w - r // 1048576)
def front0(c: Nat, g0: Nat, g1: Nat, g2: Nat, g3: Nat, g4: Nat, g5: Nat, g6: Nat, g7: Nat, g8: Nat, g9: Nat, o0: Nat, o1: Nat, o2: Nat, o3: Nat, o4: Nat, o5: Nat, o6: Nat, o7: Nat, o8: Nat, o9: Nat) -> Nat:
    return ((g0 % 65536 + g1 % 65536 + g2 % 65536 + g3 % 65536 + g4 % 65536 + g5 % 65536 + g8 // 281474976710656 + g9 // 281474976710656) + (o0 % 65536 + o1 % 65536 + o2 % 65536 + o3 % 65536 + o4 % 65536 + o5 % 65536 + o8 // 281474976710656 + o9 // 281474976710656) % 16384 * 16384) + ((g0 // 65536 % 65536 + g1 // 65536 % 65536 + g2 // 65536 % 65536 + g3 // 65536 % 65536 + g4 // 65536 % 65536 + g5 // 65536 % 65536 + g6 % 65536 + g7 % 65536) + (o0 // 65536 % 65536 + o1 // 65536 % 65536 + o2 // 65536 % 65536 + o3 // 65536 % 65536 + o4 // 65536 % 65536 + o5 // 65536 % 65536 + o6 % 65536 + o7 % 65536) % 16384 * 16384) * 4294967296
def front1(c: Nat, g0: Nat, g1: Nat, g2: Nat, g3: Nat, g4: Nat, g5: Nat, g6: Nat, g7: Nat, g8: Nat, g9: Nat, o0: Nat, o1: Nat, o2: Nat, o3: Nat, o4: Nat, o5: Nat, o6: Nat, o7: Nat, o8: Nat, o9: Nat) -> Nat:
    return ((g0 % 65536 + g1 % 65536 + g2 % 65536 + g3 % 65536 + g4 % 65536 + g5 % 65536 + g6 // 65536 % 65536 + g7 // 65536 % 65536) + (o0 % 65536 + o1 % 65536 + o2 % 65536 + o3 % 65536 + o4 % 65536 + o5 % 65536 + o6 // 65536 % 65536 + o7 // 65536 % 65536) % 16384 * 16384) + ((g0 // 65536 % 65536 + g1 // 65536 % 65536 + g2 // 65536 % 65536 + g3 // 65536 % 65536 + g4 // 65536 % 65536 + g5 // 65536 % 65536 + g6 // 4294967296 % 65536 + g7 // 4294967296 % 65536) + (o0 // 65536 % 65536 + o1 // 65536 % 65536 + o2 // 65536 % 65536 + o3 // 65536 % 65536 + o4 // 65536 % 65536 + o5 // 65536 % 65536 + o6 // 4294967296 % 65536 + o7 // 4294967296 % 65536) % 16384 * 16384) * 4294967296
def front(c: Nat, g0: Nat, g1: Nat, g2: Nat, g3: Nat, g4: Nat, g5: Nat, g6: Nat, g7: Nat, g8: Nat, g9: Nat, o0: Nat, o1: Nat, o2: Nat, o3: Nat, o4: Nat, o5: Nat, o6: Nat, o7: Nat, o8: Nat, o9: Nat) -> Nat:
    return front0(c, g0, g1, g2, g3, g4, g5, g6, g7, g8, g9, o0, o1, o2, o3, o4, o5, o6, o7, o8, o9) if c % 2 == 0 else front1(c, g0, g1, g2, g3, g4, g5, g6, g7, g8, g9, o0, o1, o2, o3, o4, o5, o6, o7, o8, o9)
def back0(c: Nat, g0: Nat, g1: Nat, g2: Nat, g3: Nat, g4: Nat, g5: Nat, g6: Nat, g7: Nat, g8: Nat, g9: Nat, o0: Nat, o1: Nat, o2: Nat, o3: Nat, o4: Nat, o5: Nat, o6: Nat, o7: Nat, o8: Nat, o9: Nat) -> Nat:
    return ((g0 // 4294967296 % 65536 + g1 // 4294967296 % 65536 + g2 // 4294967296 % 65536 + g3 // 4294967296 % 65536 + g4 // 4294967296 % 65536 + g5 // 4294967296 % 65536 + g6 // 65536 % 65536 + g7 // 65536 % 65536) + (o0 // 4294967296 % 65536 + o1 // 4294967296 % 65536 + o2 // 4294967296 % 65536 + o3 // 4294967296 % 65536 + o4 // 4294967296 % 65536 + o5 // 4294967296 % 65536 + o6 // 65536 % 65536 + o7 // 65536 % 65536) % 16384 * 16384) + ((g0 // 281474976710656 + g1 // 281474976710656 + g2 // 281474976710656 + g3 // 281474976710656 + g4 // 281474976710656 + g5 // 281474976710656 + g6 // 4294967296 % 65536 + g7 // 4294967296 % 65536) + (o0 // 281474976710656 + o1 // 281474976710656 + o2 // 281474976710656 + o3 // 281474976710656 + o4 // 281474976710656 + o5 // 281474976710656 + o6 // 4294967296 % 65536 + o7 // 4294967296 % 65536) % 16384 * 16384) * 4294967296
def back1(c: Nat, g0: Nat, g1: Nat, g2: Nat, g3: Nat, g4: Nat, g5: Nat, g6: Nat, g7: Nat, g8: Nat, g9: Nat, o0: Nat, o1: Nat, o2: Nat, o3: Nat, o4: Nat, o5: Nat, o6: Nat, o7: Nat, o8: Nat, o9: Nat) -> Nat:
    return ((g0 // 4294967296 % 65536 + g1 // 4294967296 % 65536 + g2 // 4294967296 % 65536 + g3 // 4294967296 % 65536 + g4 // 4294967296 % 65536 + g5 // 4294967296 % 65536 + g6 // 281474976710656 + g7 // 281474976710656) + (o0 // 4294967296 % 65536 + o1 // 4294967296 % 65536 + o2 // 4294967296 % 65536 + o3 // 4294967296 % 65536 + o4 // 4294967296 % 65536 + o5 // 4294967296 % 65536 + o6 // 281474976710656 + o7 // 281474976710656) % 16384 * 16384) + ((g0 // 281474976710656 + g1 // 281474976710656 + g2 // 281474976710656 + g3 // 281474976710656 + g4 // 281474976710656 + g5 // 281474976710656 + g8 % 65536 + g9 % 65536) + (o0 // 281474976710656 + o1 // 281474976710656 + o2 // 281474976710656 + o3 // 281474976710656 + o4 // 281474976710656 + o5 // 281474976710656 + o8 % 65536 + o9 % 65536) % 16384 * 16384) * 4294967296
def back(c: Nat, g0: Nat, g1: Nat, g2: Nat, g3: Nat, g4: Nat, g5: Nat, g6: Nat, g7: Nat, g8: Nat, g9: Nat, o0: Nat, o1: Nat, o2: Nat, o3: Nat, o4: Nat, o5: Nat, o6: Nat, o7: Nat, o8: Nat, o9: Nat) -> Nat:
    return back0(c, g0, g1, g2, g3, g4, g5, g6, g7, g8, g9, o0, o1, o2, o3, o4, o5, o6, o7, o8, o9) if c % 2 == 0 else back1(c, g0, g1, g2, g3, g4, g5, g6, g7, g8, g9, o0, o1, o2, o3, o4, o5, o6, o7, o8, o9)

def piece(t: Nat, a: Nat, b: Nat, q: Nat, e: Nat) -> Nat:
    return a * constant(t, 0) + b * constant(t, q) + e * constant(t, 3) + (0 if t == 0 else piece(t - 1, a, b, q, e) // 268435456)
def square(m: Nat, a: Nat, u: Nat, e: Nat) -> Nat:
    x = apart(a, 65536)
    y = apart(u, 65536)
    q = 1 + (a // 65536 + u // 65536) % 2
    t = 42 - 2 * m
    w = piece(t - 1, 2 * x * x + y * y, x * y, q, e)
    return (w + ((2 * x * x + y * y) * constant(t, 0) + x * y * constant(t, q) + e * constant(t, 3)) % 268435456 * 268435456) % 72057594037927936
@table(4852512)
def partX(t: Nat) -> Nat:
    b = t // 29232 + 8179
    s = 8 * b + t % 4 * 2 + t // 84 % 2
    return square(t // 4 % 21, t // 168 % 174 + 19108 + s - drift(b), 131072 - s, 0)
@table(1637496)
def partY(t: Nat) -> Nat:
    n = t % 171 * 2 + t // 3591 % 2
    return square(t // 171 % 21, 65536 + n, t // 7182 + 65422 - n * 1482910 // 1048576, 1)
def atX(c: Nat) -> Nat:
    return (((c // 4294967296 % 65536 - 8179) * 174 + (c // 281474976710656 + (c // 4294967296 % 65536 * 2456966 + 1025771) // 1048576) - 27300) * 2 + c % 2) * 84
def atY(c: Nat) -> Nat:
    return (((c % 65536 + c // 65536 % 8192 * 1482910 // 1048576) - 8078) * 2 + c // 65536 % 2) * 3591 + c // 131072 % 4096
def isCore(d: Nat) -> Nat:
    return 1 if d < 94689900 else 0
def cores(c: Nat) -> Nat:
    return isCore(partX(atX(c)) + partY(atY(c))) + isCore(partX(atX(c) + 1) + partY(atY(c))) + isCore(partX(atX(c) + 2) + partY(atY(c))) + isCore(partX(atX(c) + 3) + partY(atY(c))) if apart((c % 65536 + c // 65536 % 8192 * 1482910 // 1048576), 8192) < 4 else 0
@table(6941936)
def coreStart(t: Nat) -> Nat:
    return 0 if t % 3470968 == 0 else coreStart(t - 1) + cores(wordY(t // 3470968, min(t % 3470968, 3470968 if t < 3470968 else 3422818) - 1))
def stored(t: Nat, k: Nat) -> Nat:
    h = t // 4 % 1024
    q = (coreBase(h) + coreStart(h % 2 * 3470968 + t // 4096) + k) * 14
    return 32768 if h > 156 else (core(q // 64) // 2 ** (q % 64) % 16384 + (core(q // 64 + 1) % 16384 * 2 ** (64 - q % 64) if q % 64 > 50 else 0)) % 16384 + 24576
def average(c: Nat, g0: Nat, g1: Nat, g2: Nat, g3: Nat, g4: Nat, g5: Nat, g6: Nat, g7: Nat, g8: Nat, g9: Nat) -> Nat:
    return (g0 % 65536 + g1 % 65536 + g2 % 65536 + g3 % 65536 + g4 % 65536 + g5 % 65536 + g8 // 281474976710656 + g9 // 281474976710656) // 8 + (g0 // 65536 % 65536 + g1 // 65536 % 65536 + g2 // 65536 % 65536 + g3 // 65536 % 65536 + g4 // 65536 % 65536 + g5 // 65536 % 65536 + g6 % 65536 + g7 % 65536) // 8 * 65536 + (g0 // 4294967296 % 65536 + g1 // 4294967296 % 65536 + g2 // 4294967296 % 65536 + g3 // 4294967296 % 65536 + g4 // 4294967296 % 65536 + g5 // 4294967296 % 65536 + g6 // 65536 % 65536 + g7 // 65536 % 65536) // 8 * 4294967296 + (g0 // 281474976710656 + g1 // 281474976710656 + g2 // 281474976710656 + g3 // 281474976710656 + g4 // 281474976710656 + g5 // 281474976710656 + g6 // 4294967296 % 65536 + g7 // 4294967296 % 65536) // 8 * 281474976710656 if c % 2 == 0 else (g0 % 65536 + g1 % 65536 + g2 % 65536 + g3 % 65536 + g4 % 65536 + g5 % 65536 + g6 // 65536 % 65536 + g7 // 65536 % 65536) // 8 + (g0 // 65536 % 65536 + g1 // 65536 % 65536 + g2 // 65536 % 65536 + g3 // 65536 % 65536 + g4 // 65536 % 65536 + g5 // 65536 % 65536 + g6 // 4294967296 % 65536 + g7 // 4294967296 % 65536) // 8 * 65536 + (g0 // 4294967296 % 65536 + g1 // 4294967296 % 65536 + g2 // 4294967296 % 65536 + g3 // 4294967296 % 65536 + g4 // 4294967296 % 65536 + g5 // 4294967296 % 65536 + g6 // 281474976710656 + g7 // 281474976710656) // 8 * 4294967296 + (g0 // 281474976710656 + g1 // 281474976710656 + g2 // 281474976710656 + g3 // 281474976710656 + g4 // 281474976710656 + g5 // 281474976710656 + g8 % 65536 + g9 % 65536) // 8 * 281474976710656
def digit(r: Nat, d: Nat, z: Nat, t: Nat) -> Nat:
    a = d * (t // 2 % 2 * 30963) // 1048576
    e = d - a - d * (t % 2 * 19) // 1048576
    return min((r % 281474976710656 * 256 + e * 65537 // 2 + a * 32768 - (36028797018963968 + a * z)) // e, 65535)
def plain(r: Nat, d: Nat) -> Nat:
    e = d - d * 19 // 1048576
    return min((r % 281474976710656 * 256 + e * 65537 // 2 - 36028797018963968) // e, 65535)
def finish(x: Nat, y: Nat, a0: Nat, a1: Nat, a2: Nat, a3: Nat, z: Nat, t: Nat) -> Nat:
    b = x // 84 * 84
    e = partY(y - (x - b) // 4 * 171)
    d0 = partX(b) + e
    d1 = partX(b + 1) + e
    d2 = partX(b + 2) + e
    d3 = partX(b + 3) + e
    return plain(a0, d0) + plain(a1, d1) * 65536 + plain(a2, d2) * 4294967296 + plain(a3, d3) * 281474976710656 if t == 1 else (digit(a0, d0, z % 65536, t) if d0 >= 94689900 else stored(t, 0)) + (digit(a1, d1, z // 65536 % 65536, t) if d1 >= 94689900 else stored(t, 0 + isCore(d0))) * 65536 + (digit(a2, d2, z // 4294967296 % 65536, t) if d2 >= 94689900 else stored(t, 0 + isCore(d0) + isCore(d1))) * 4294967296 + (digit(a3, d3, z // 281474976710656, t) if d3 >= 94689900 else stored(t, 0 + isCore(d0) + isCore(d1) + isCore(d2))) * 281474976710656
def open0(l: Nat, y: Nat) -> Nat:
    return l % 4294967296 * 4194304 + y % 65536 * 2048 + 1153061142516466560
def times0(a: Nat, u1: Nat, u2: Nat, u3: Nat, u4: Nat, d: Nat, e: Nat) -> Nat:
    w1 = (d % 4398046511104 * 64 + e // 1125899906842624) % 281474976710656
    w2 = (d % 268435456 * 1048576 + e // 68719476736) % 281474976710656
    w3 = (d % 16384 * 17179869184 + e // 4194304) % 281474976710656
    w4 = e // 256 % 281474976710656
    return a + (w1 + w2 + w3 + w4) % 8589934592 * 32768 - (u1 % 65536 * w1 % 281474976710656 + u2 % 65536 * w2 % 281474976710656 + u3 % 65536 * w3 % 281474976710656 + u4 % 65536 * w4 % 281474976710656)
def open1(l: Nat, y: Nat) -> Nat:
    return l // 4294967296 * 4194304 + y // 65536 % 65536 * 2048 + 1153061142516466560
def times1(a: Nat, u1: Nat, u2: Nat, u3: Nat, u4: Nat, d: Nat, e: Nat) -> Nat:
    w1 = (d % 4398046511104 * 64 + e // 1125899906842624) % 281474976710656
    w2 = (d % 268435456 * 1048576 + e // 68719476736) % 281474976710656
    w3 = (d % 16384 * 17179869184 + e // 4194304) % 281474976710656
    w4 = e // 256 % 281474976710656
    return a + (w1 + w2 + w3 + w4) % 8589934592 * 32768 - (u1 // 65536 % 65536 * w1 % 281474976710656 + u2 // 65536 % 65536 * w2 % 281474976710656 + u3 // 65536 % 65536 * w3 % 281474976710656 + u4 // 65536 % 65536 * w4 % 281474976710656)
def open2(l: Nat, y: Nat) -> Nat:
    return l % 4294967296 * 4194304 + y // 4294967296 % 65536 * 2048 + 1153061142516466560
def times2(a: Nat, u1: Nat, u2: Nat, u3: Nat, u4: Nat, d: Nat, e: Nat) -> Nat:
    w1 = (d % 4398046511104 * 64 + e // 1125899906842624) % 281474976710656
    w2 = (d % 268435456 * 1048576 + e // 68719476736) % 281474976710656
    w3 = (d % 16384 * 17179869184 + e // 4194304) % 281474976710656
    w4 = e // 256 % 281474976710656
    return a + (w1 + w2 + w3 + w4) % 8589934592 * 32768 - (u1 // 4294967296 % 65536 * w1 % 281474976710656 + u2 // 4294967296 % 65536 * w2 % 281474976710656 + u3 // 4294967296 % 65536 * w3 % 281474976710656 + u4 // 4294967296 % 65536 * w4 % 281474976710656)
def open3(l: Nat, y: Nat) -> Nat:
    return l // 4294967296 * 4194304 + y // 281474976710656 * 2048 + 1153061142516466560
def times3(a: Nat, u1: Nat, u2: Nat, u3: Nat, u4: Nat, d: Nat, e: Nat) -> Nat:
    w1 = (d % 4398046511104 * 64 + e // 1125899906842624) % 281474976710656
    w2 = (d % 268435456 * 1048576 + e // 68719476736) % 281474976710656
    w3 = (d % 16384 * 17179869184 + e // 4194304) % 281474976710656
    w4 = e // 256 % 281474976710656
    return a + (w1 + w2 + w3 + w4) % 8589934592 * 32768 - (u1 // 281474976710656 * w1 % 281474976710656 + u2 // 281474976710656 * w2 % 281474976710656 + u3 // 281474976710656 * w3 % 281474976710656 + u4 // 281474976710656 * w4 % 281474976710656)
def rowOf(c: Nat) -> Nat:
    return (((c // 281474976710656 + c // 65536 + 1) % 2 * 174 + (c // 281474976710656 + (c // 4294967296 % 65536 * 2456966 + 1025771) // 1048576) - 27300) * 228 + (c % 65536 + c // 65536 % 8192 * 1482910 // 1048576) - 8078) * 166 + c // 4294967296 % 65536 + c // 131072 % 4096 // 14 - 8179
def beside0(c: Nat, i: Nat) -> Nat:
    r = columnA((i % 4294967296 + 4294929448) % 4294967296)
    n = c // 131072 % 4096
    return r // 1048576 + (n - r // 1024 % 1024) if r // 1024 % 1024 <= n and n < r % 1024 else step(c, 0)
def beside1(c: Nat, i: Nat) -> Nat:
    r = columnA((i % 4294967296 + 37848) % 4294967296)
    n = c // 131072 % 4096
    return r // 1048576 + (n - r // 1024 % 1024) if r // 1024 % 1024 <= n and n < r % 1024 else step(c, 1)
def beside2(c: Nat, i: Nat) -> Nat:
    m = c // 65536 % 8192
    d = m - 1
    r = columnA(i % 4294967296 + d * 1482910 // 1048576 * 166 + d // 28 - (m * 1482910 // 1048576 * 166 + m // 28))
    n = d // 2
    return nearA(c, 2) if m == 0 else r // 1048576 + (n - r // 1024 % 1024) if r // 1024 % 1024 <= n and n < r % 1024 else step(c, 2)
def beside3(c: Nat, i: Nat) -> Nat:
    m = c // 65536 % 8192
    d = m + 1
    r = columnA(i % 4294967296 + d * 1482910 // 1048576 * 166 + d // 28 - (m * 1482910 // 1048576 * 166 + m // 28))
    n = d // 2
    return r // 1048576 + (n - r // 1024 % 1024) if r // 1024 % 1024 <= n and n < r % 1024 else step(c, 3)
def beside4(c: Nat, i: Nat) -> Nat:
    r = columnA((i % 4294967296 + c % 2 * 75696 + 4294929282) % 4294967296)
    n = c // 131072 % 4096
    return r // 1048576 + (n - r // 1024 % 1024) if r // 1024 % 1024 <= n and n < r % 1024 else step(c, 4)
def beside5(c: Nat, i: Nat) -> Nat:
    r = columnA((i % 4294967296 + c % 2 * 75696 + 4294929614) % 4294967296)
    n = c // 131072 % 4096
    return r // 1048576 + (n - r // 1024 % 1024) if r // 1024 % 1024 <= n and n < r % 1024 else step(c, 5)
def beside6(c: Nat, i: Nat) -> Nat:
    r = columnA((i % 4294967296 + c % 2 * 4294891600 + 37682) % 4294967296)
    n = c // 131072 % 4096
    return r // 1048576 + (n - r // 1024 % 1024) if r // 1024 % 1024 <= n and n < r % 1024 else step(c, 6)
def beside7(c: Nat, i: Nat) -> Nat:
    r = columnA((i % 4294967296 + c % 2 * 4294891600 + 38014) % 4294967296)
    n = c // 131072 % 4096
    return r // 1048576 + (n - r // 1024 % 1024) if r // 1024 % 1024 <= n and n < r % 1024 else step(c, 7)
def beside8(c: Nat, i: Nat) -> Nat:
    d = 75697 if ((c // 4294967296 % 65536 + c % 2) * 2456966 + 1025771) % 1048576 < 359814 else 37849
    r = columnA((i % 4294967296 + (d if c % 2 == 1 else 4294967296 - d) + 4294967130) % 4294967296)
    n = c // 131072 % 4096
    return r // 1048576 + (n - r // 1024 % 1024) if r // 1024 % 1024 <= n and n < r % 1024 else step(c, 8)
def beside9(c: Nat, i: Nat) -> Nat:
    d = 75697 if ((c // 4294967296 % 65536 + c % 2) * 2456966 + 1025771) % 1048576 < 359814 else 37849
    r = columnA((i % 4294967296 + (d if c % 2 == 1 else 4294967296 - d) + 166) % 4294967296)
    n = c // 131072 % 4096
    return r // 1048576 + (n - r // 1024 % 1024) if r // 1024 % 1024 <= n and n < r % 1024 else step(c, 9)
def update0(c: Nat, p: Nat, q: Nat, z: Nat, t: Nat) -> Nat:
    i = rowOf(c)
    p0 = beside0(c, i)
    p1 = beside1(c, i)
    p2 = beside2(c, i)
    p3 = beside3(c, i)
    p4 = beside4(c, i)
    p5 = beside5(c, i)
    p6 = beside6(c, i)
    p7 = beside7(c, i)
    p8 = beside8(c, i)
    p9 = beside9(c, i)
    g0 = 9223512776490647552
    g1 = 9223512776490647552
    g2 = 9223512776490647552
    g3 = 9223512776490647552
    g4 = 9223512776490647552
    g5 = 9223512776490647552
    g6 = 9223512776490647552
    g7 = 9223512776490647552
    g8 = 9223512776490647552
    g9 = 9223512776490647552
    o0 = 9223512776490647552
    o1 = 9223512776490647552
    o2 = 9223512776490647552
    o3 = 9223512776490647552
    o4 = 9223512776490647552
    o5 = 9223512776490647552
    o6 = 9223512776490647552
    o7 = 9223512776490647552
    o8 = 9223512776490647552
    o9 = 9223512776490647552
    l = front(c, g0, g1, g2, g3, g4, g5, g6, g7, g8, g9, o0, o1, o2, o3, o4, o5, o6, o7, o8, o9)
    m = back(c, g0, g1, g2, g3, g4, g5, g6, g7, g8, g9, o0, o1, o2, o3, o4, o5, o6, o7, o8, o9)
    a0 = open0(l, q)
    a1 = open1(l, q)
    a2 = open2(m, q)
    a3 = open3(m, q)
    x = atX(c)
    y = atY(c)
    e = partY(y)
    return finish(x, y, a0, a1, a2, a3, z, t)
@table(4)
def digitsZ0(w: Nat) -> Nat:
    c = wordZ(0, w)
    return update0(c, placeA(c), 9223512776490647552, 9223512776490647552, placeY(c) * 4096)
def readZ0(p: Nat) -> Nat:
    return digitsZ0(p) if p < 4 else 9223512776490647552 if p < 8589934592 else 0
def edgeZ0(p: Nat) -> Nat:
    q0 = twinZ(p, 0)
    q1 = twinZ(p, 1)
    q2 = twinZ(p, 2)
    q3 = twinZ(p, 3)
    return mix(q0, q1, q2, q3, readZ0(q0 // 4), readZ0(q1 // 4), readZ0(q2 // 4), readZ0(q3 // 4))
def getZ0(p: Nat) -> Nat:
    return digitsZ0(p) if p < 4 else readZ0(p) if p < 1099511627776 else edgeZ0(p)
def preview0(c: Nat, p: Nat, q: Nat, z: Nat, t: Nat) -> Nat:
    i = rowOf(c)
    p0 = beside0(c, i)
    p1 = beside1(c, i)
    p2 = beside2(c, i)
    p3 = beside3(c, i)
    p4 = beside4(c, i)
    p5 = beside5(c, i)
    p6 = beside6(c, i)
    p7 = beside7(c, i)
    p8 = beside8(c, i)
    p9 = beside9(c, i)
    g0 = getZ0(nearZ(c, 0))
    g1 = getZ0(nearZ(c, 1))
    g2 = getZ0(nearZ(c, 2))
    g3 = getZ0(nearZ(c, 3))
    g4 = getZ0(nearZ(c, 4))
    g5 = getZ0(nearZ(c, 5))
    g6 = getZ0(nearZ(c, 6))
    g7 = getZ0(nearZ(c, 7))
    g8 = getZ0(nearZ(c, 8))
    g9 = getZ0(nearZ(c, 9))
    o0 = 9223512776490647552
    o1 = 9223512776490647552
    o2 = 9223512776490647552
    o3 = 9223512776490647552
    o4 = 9223512776490647552
    o5 = 9223512776490647552
    o6 = 9223512776490647552
    o7 = 9223512776490647552
    o8 = 9223512776490647552
    o9 = 9223512776490647552
    l = front(c, g0, g1, g2, g3, g4, g5, g6, g7, g8, g9, o0, o1, o2, o3, o4, o5, o6, o7, o8, o9)
    m = back(c, g0, g1, g2, g3, g4, g5, g6, g7, g8, g9, o0, o1, o2, o3, o4, o5, o6, o7, o8, o9)
    a0 = open0(l, q)
    a1 = open1(l, q)
    a2 = open2(m, q)
    a3 = open3(m, q)
    x = atX(c)
    y = atY(c)
    e = partY(y)
    return 9223512776490647552 if g0 == 0 or g1 == 0 or g2 == 0 or g3 == 0 or g4 == 0 or g5 == 0 or g6 == 0 or g7 == 0 or g8 == 0 or g9 == 0 else finish(x, y, a0, a1, a2, a3, z, t)
@table(27)
def digitsY0(w: Nat) -> Nat:
    c = wordY(1, w)
    return preview0(c, placeA(c), 9223512776490647552, 9223512776490647552, w * 4096 + 4)
def readY0(p: Nat) -> Nat:
    return digitsY0(p) if p < 27 else 9223512776490647552
def edgeY0(p: Nat) -> Nat:
    q0 = twinY(p, 0)
    q1 = twinY(p, 1)
    q2 = twinY(p, 2)
    q3 = twinY(p, 3)
    return mix(q0, q1, q2, q3, readY0(q0 // 4), readY0(q1 // 4), readY0(q2 // 4), readY0(q3 // 4))
def getY0(p: Nat) -> Nat:
    return digitsY0(p) if p < 27 else 9223512776490647552 if p < 1099511627776 else edgeY0(p)
@table(4)
def digitsA0(w: Nat) -> Nat:
    c = wordA(0, w)
    p = placeZ(c) if apart((c % 65536 + c // 65536 % 8192 * 1482910 // 1048576), 8192) < 16 and apart((c // 281474976710656 + (c // 4294967296 % 65536 * 2456966 + 1025771) // 1048576), 27387) < 14 else 4294967296
    return update0(c, w, 9223512776490647552, 9223512776490647552, 1) if p >= 4294967296 else update0(c, w, average(c, getY0(nearY(c, 0)), getY0(nearY(c, 1)), getY0(nearY(c, 2)), getY0(nearY(c, 3)), getY0(nearY(c, 4)), getY0(nearY(c, 5)), getY0(nearY(c, 6)), getY0(nearY(c, 7)), getY0(nearY(c, 8)), getY0(nearY(c, 9))), digitsZ0(p), placeY(c) * 4096 + 3)
def readA0(p: Nat) -> Nat:
    return digitsA0(p) if p < 4 else 9223512776490647552
def edgeA0(p: Nat) -> Nat:
    q0 = twinA(p, 0)
    q1 = twinA(p, 1)
    q2 = twinA(p, 2)
    q3 = twinA(p, 3)
    return mix(q0, q1, q2, q3, readA0(q0 // 4), readA0(q1 // 4), readA0(q2 // 4), readA0(q3 // 4))
def getA0(p: Nat) -> Nat:
    return digitsA0(p) if p < 4 else 9223512776490647552 if p < 1099511627776 else edgeA0(p)
def chain0(p: Nat, x: Nat, y: Nat, a0: Nat, a1: Nat, a2: Nat, a3: Nat, d0: Nat, d1: Nat, d2: Nat, d3: Nat, z: Nat, t: Nat) -> Nat:
    u1 = digitsA0(p)
    u2 = 9223512776490647552
    u3 = 9223512776490647552
    u4 = 9223512776490647552
    e = partY(y)
    e0 = partX(x) + e
    b0 = times0(a0, u1, u2, u3, u4, d0, e0)
    e1 = partX(x + 1) + e
    b1 = times1(a1, u1, u2, u3, u4, d1, e1)
    e2 = partX(x + 2) + e
    b2 = times2(a2, u1, u2, u3, u4, d2, e2)
    e3 = partX(x + 3) + e
    b3 = times3(a3, u1, u2, u3, u4, d3, e3)
    return finish(x, y, b0, b1, b2, b3, z, t)
def update1(c: Nat, p: Nat, q: Nat, z: Nat, t: Nat) -> Nat:
    i = rowOf(c)
    p0 = beside0(c, i)
    p1 = beside1(c, i)
    p2 = beside2(c, i)
    p3 = beside3(c, i)
    p4 = beside4(c, i)
    p5 = beside5(c, i)
    p6 = beside6(c, i)
    p7 = beside7(c, i)
    p8 = beside8(c, i)
    p9 = beside9(c, i)
    g0 = getA0(p0)
    g1 = getA0(p1)
    g2 = getA0(p2)
    g3 = getA0(p3)
    g4 = getA0(p4)
    g5 = getA0(p5)
    g6 = getA0(p6)
    g7 = getA0(p7)
    g8 = getA0(p8)
    g9 = getA0(p9)
    o0 = 9223512776490647552
    o1 = 9223512776490647552
    o2 = 9223512776490647552
    o3 = 9223512776490647552
    o4 = 9223512776490647552
    o5 = 9223512776490647552
    o6 = 9223512776490647552
    o7 = 9223512776490647552
    o8 = 9223512776490647552
    o9 = 9223512776490647552
    l = front(c, g0, g1, g2, g3, g4, g5, g6, g7, g8, g9, o0, o1, o2, o3, o4, o5, o6, o7, o8, o9)
    m = back(c, g0, g1, g2, g3, g4, g5, g6, g7, g8, g9, o0, o1, o2, o3, o4, o5, o6, o7, o8, o9)
    a0 = open0(l, q)
    a1 = open1(l, q)
    a2 = open2(m, q)
    a3 = open3(m, q)
    x = atX(c)
    y = atY(c)
    e = partY(y)
    return finish(x, y, a0, a1, a2, a3, z, t)
@table(27)
def digitsZ1(w: Nat) -> Nat:
    c = wordZ(1, w)
    return update1(c, placeA(c), 9223512776490647552, 9223512776490647552, placeY(c) * 4096 + 4)
def readZ1(p: Nat) -> Nat:
    return digitsZ1(p) if p < 27 else 9223512776490647552 if p < 8589934592 else 0
def edgeZ1(p: Nat) -> Nat:
    q0 = twinZ(p, 0)
    q1 = twinZ(p, 1)
    q2 = twinZ(p, 2)
    q3 = twinZ(p, 3)
    return mix(q0, q1, q2, q3, readZ1(q0 // 4), readZ1(q1 // 4), readZ1(q2 // 4), readZ1(q3 // 4))
def getZ1(p: Nat) -> Nat:
    return digitsZ1(p) if p < 27 else readZ1(p) if p < 1099511627776 else edgeZ1(p)
def preview1(c: Nat, p: Nat, q: Nat, z: Nat, t: Nat) -> Nat:
    i = rowOf(c)
    p0 = beside0(c, i)
    p1 = beside1(c, i)
    p2 = beside2(c, i)
    p3 = beside3(c, i)
    p4 = beside4(c, i)
    p5 = beside5(c, i)
    p6 = beside6(c, i)
    p7 = beside7(c, i)
    p8 = beside8(c, i)
    p9 = beside9(c, i)
    g0 = getZ1(nearZ(c, 0))
    g1 = getZ1(nearZ(c, 1))
    g2 = getZ1(nearZ(c, 2))
    g3 = getZ1(nearZ(c, 3))
    g4 = getZ1(nearZ(c, 4))
    g5 = getZ1(nearZ(c, 5))
    g6 = getZ1(nearZ(c, 6))
    g7 = getZ1(nearZ(c, 7))
    g8 = getZ1(nearZ(c, 8))
    g9 = getZ1(nearZ(c, 9))
    o0 = 9223512776490647552
    o1 = 9223512776490647552
    o2 = 9223512776490647552
    o3 = 9223512776490647552
    o4 = 9223512776490647552
    o5 = 9223512776490647552
    o6 = 9223512776490647552
    o7 = 9223512776490647552
    o8 = 9223512776490647552
    o9 = 9223512776490647552
    l = front(c, g0, g1, g2, g3, g4, g5, g6, g7, g8, g9, o0, o1, o2, o3, o4, o5, o6, o7, o8, o9)
    m = back(c, g0, g1, g2, g3, g4, g5, g6, g7, g8, g9, o0, o1, o2, o3, o4, o5, o6, o7, o8, o9)
    a0 = open0(l, q)
    a1 = open1(l, q)
    a2 = open2(m, q)
    a3 = open3(m, q)
    x = atX(c)
    y = atY(c)
    e = partY(y)
    return 9223512776490647552 if g0 == 0 or g1 == 0 or g2 == 0 or g3 == 0 or g4 == 0 or g5 == 0 or g6 == 0 or g7 == 0 or g8 == 0 or g9 == 0 else chain0(p, x % 4294967296 + 4, y % 4294967296 + 171, a0, a1, a2, a3, partX(x) + e, partX(x + 1) + e, partX(x + 2) + e, partX(x + 3) + e, z, t) if p < 4 else finish(x, y, a0, a1, a2, a3, z, t)
# Left out here: 186 repetitive lines, which define digitsY1, readY1, edgeY1, getY1, digitsA1, readA1, edgeA1, getA1, chain1, update2, digitsZ2, readZ2 and more.

def update3(c: Nat, p: Nat, q: Nat, z: Nat, t: Nat) -> Nat:
    i = rowOf(c)
    p0 = beside0(c, i)
    p1 = beside1(c, i)
    p2 = beside2(c, i)
    p3 = beside3(c, i)
    p4 = beside4(c, i)
    p5 = beside5(c, i)
    p6 = beside6(c, i)
    p7 = beside7(c, i)
    p8 = beside8(c, i)
    p9 = beside9(c, i)
    g0 = getA2(p0)
    g1 = getA2(p1)
    g2 = getA2(p2)
    g3 = getA2(p3)
    g4 = getA2(p4)
    g5 = getA2(p5)
    g6 = getA2(p6)
    g7 = getA2(p7)
    g8 = getA2(p8)
    g9 = getA2(p9)
    o0 = getA0(p0)
    o1 = getA0(p1)
    o2 = getA0(p2)
    o3 = getA0(p3)
    o4 = getA0(p4)
    o5 = getA0(p5)
    o6 = getA0(p6)
    o7 = getA0(p7)
    o8 = getA0(p8)
    o9 = getA0(p9)
    l = front(c, g0, g1, g2, g3, g4, g5, g6, g7, g8, g9, o0, o1, o2, o3, o4, o5, o6, o7, o8, o9)
    m = back(c, g0, g1, g2, g3, g4, g5, g6, g7, g8, g9, o0, o1, o2, o3, o4, o5, o6, o7, o8, o9)
    a0 = open0(l, q)
    a1 = open1(l, q)
    a2 = open2(m, q)
    a3 = open3(m, q)
    x = atX(c)
    y = atY(c)
    e = partY(y)
    return chain1(p, x % 4294967296 + 4, y % 4294967296 + 171, a0, a1, a2, a3, partX(x) + e, partX(x + 1) + e, partX(x + 2) + e, partX(x + 3) + e, z, t) if p < 27 else finish(x, y, a0, a1, a2, a3, z, t)
# Left out here: 511 repetitive lines, which define digitsZ3, readZ3, edgeZ3, getZ3, preview3, digitsY3, readY3, edgeY3, getY3, digitsA3, readA3, edgeA3 and more.

def chain6(p: Nat, x: Nat, y: Nat, a0: Nat, a1: Nat, a2: Nat, a3: Nat, d0: Nat, d1: Nat, d2: Nat, d3: Nat, z: Nat, t: Nat) -> Nat:
    u1 = digitsA6(p)
    u2 = readA4(p)
    u3 = readA2(p)
    u4 = readA0(p)
    e = partY(y)
    e0 = partX(x) + e
    b0 = times0(a0, u1, u2, u3, u4, d0, e0)
    e1 = partX(x + 1) + e
    b1 = times1(a1, u1, u2, u3, u4, d1, e1)
    e2 = partX(x + 2) + e
    b2 = times2(a2, u1, u2, u3, u4, d2, e2)
    e3 = partX(x + 3) + e
    b3 = times3(a3, u1, u2, u3, u4, d3, e3)
    return finish(x, y, b0, b1, b2, b3, z, t)
# Left out here: 269 repetitive lines, which define update7, digitsZ7, readZ7, edgeZ7, getZ7, preview7, digitsY7, readY7, edgeY7, getY7, digitsA7, readA7 and more.

def chain8(p: Nat, x: Nat, y: Nat, a0: Nat, a1: Nat, a2: Nat, a3: Nat, d0: Nat, d1: Nat, d2: Nat, d3: Nat, z: Nat, t: Nat) -> Nat:
    u1 = digitsA8(p)
    u2 = readA6(p)
    u3 = readA4(p)
    u4 = readA2(p)
    e = partY(y)
    e0 = partX(x) + e
    b0 = times0(a0, u1, u2, u3, u4, d0, e0)
    e1 = partX(x + 1) + e
    b1 = times1(a1, u1, u2, u3, u4, d1, e1)
    e2 = partX(x + 2) + e
    b2 = times2(a2, u1, u2, u3, u4, d2, e2)
    e3 = partX(x + 3) + e
    b3 = times3(a3, u1, u2, u3, u4, d3, e3)
    return chain0(p, x % 4294967296 + 4, y % 4294967296 + 171, b0, b1, b2, b3, e0, e1, e2, e3, z, t) if p < 4 else finish(x, y, b0, b1, b2, b3, z, t)
# Left out here: 21016 repetitive lines, which define update9, digitsZ9, readZ9, edgeZ9, getZ9, preview9, digitsY9, readY9, edgeY9, getY9, digitsA9, readA9 and more.

def gather(u: Nat, k: Nat, w0: Nat, w1: Nat, w2: Nat, w3: Nat) -> Nat:
    return w0 // u % 65536 + w1 // u % 65536 * 16384 + w2 // u % 65536 * 268435456 + w3 // u % 65536 * 4398046511104 + k + 432336767597641720
def signed(t: Nat) -> Real:
    return real(t - 576460752303423488) if t >= 576460752303423488 else -real(576460752303423488 - t)
limb3 = real(2) ** 1071
limb4 = real(2) ** 1064
limb11 = real(2) ** 1015
limb12 = real(2) ** 1008
limb19 = real(2) ** 959
limb20 = real(2) ** 952
limb27 = real(2) ** 903
limb28 = real(2) ** 896
limb35 = real(2) ** 847
limb36 = real(2) ** 840
limb43 = real(2) ** 791
limb44 = real(2) ** 784
limb51 = real(2) ** 735
limb52 = real(2) ** 728
limb59 = real(2) ** 679
limb60 = real(2) ** 672
limb67 = real(2) ** 623
limb68 = real(2) ** 616
limb75 = real(2) ** 567
limb76 = real(2) ** 560
limb83 = real(2) ** 511
limb84 = real(2) ** 504
limb91 = real(2) ** 455
limb92 = real(2) ** 448
limb99 = real(2) ** 399
limb100 = real(2) ** 392
limb107 = real(2) ** 343
limb108 = real(2) ** 336
limb115 = real(2) ** 287
limb116 = real(2) ** 280
limb123 = real(2) ** 231
limb124 = real(2) ** 224
limb131 = real(2) ** 175
limb132 = real(2) ** 168
limb139 = real(2) ** 119
limb140 = real(2) ** 112
limb147 = real(2) ** 63
limb148 = real(2) ** 56
limb155 = real(2) ** 7
limb156 = real(2) ** 0
def number11(p: Nat, u: Nat, k: Nat) -> Real:
    t = gather(u, k, readA11(p), readA9(p), readA7(p), readA5(p))
    s = gather(u, t // 72057594037927936, readA3(p), readA1(p), 9223512776490647552, 9223512776490647552) if p < 333 else 576460752303423488
    return signed(s) * limb3 + t % 72057594037927936 * limb11 if s != 576460752303423488 else t % 72057594037927936 * limb11 if p < 333 else signed(t) * limb11
def number12(p: Nat, u: Nat, k: Nat) -> Real:
    t = gather(u, k, readA12(p), readA10(p), readA8(p), readA6(p))
    s = gather(u, t // 72057594037927936, readA4(p), readA2(p), readA0(p), 9223512776490647552) if p < 733 else 576460752303423488
    return signed(s) * limb4 + t % 72057594037927936 * limb12 if s != 576460752303423488 else t % 72057594037927936 * limb12 if p < 733 else signed(t) * limb12
def number27(p: Nat, u: Nat, k: Nat) -> Real:
    t = gather(u, k, readA27(p), readA25(p), readA23(p), readA21(p))
    s = gather(u, t // 72057594037927936, readA19(p), readA17(p), readA15(p), readA13(p)) if p < 64381 else 576460752303423488
    return number11(p, u, s // 72057594037927936) + (s % 72057594037927936 * limb19 + t % 72057594037927936 * limb27) if p < 11985 else signed(s) * limb19 + t % 72057594037927936 * limb27 if s != 576460752303423488 else t % 72057594037927936 * limb27 if p < 64381 else signed(t) * limb27
# Left out here: 68 repetitive lines, which define number28, number43, number44, number59, number60, number75, number76, number91, number92, number107, number108, number123 and more.

def value(a: Nat, b: Nat, c: Nat, d: Nat) -> Real:
    t = siteCode(a, b, c, d)
    p = placeA(t // 4)
    return 0 if p >= 4294967296 else number156(p, unit(t), 8) if (a + b + c + d) % 2 == 0 else number155(p, unit(t), 8)
# Part 2. The facts. A plane wave n in Z^4 is written (a, b, c, d) = n + 2048.
def corner(s: Nat, t: Nat, k: Nat) -> Nat: ...
def width(s: Nat, t: Nat, k: Nat) -> Nat: ...
def massScale(s: Nat, t: Nat) -> Nat: ...
def massShare(s: Nat, t: Nat) -> Real: ...
def blur(s: Nat, t: Nat) -> Nat: ...
def limit(i: Nat) -> Real: ...
def shift(i: Nat, k: Nat) -> Nat: ...
def inverse(i: Nat) -> Real: ...

rows = 107
cols = 40
span = 850
reach = 4
terms = 1000
hop = (1.5) / 4
energy = 2.7047098656414741769706612418530740566280470140488304715605269671275337262072464992445380412886317634446966250056360601535359174939533537114058336494590268360824214674554214741155330764559711245548103510991611066043880427427734085006377764045109233194338135035245976102177000575696491699135627729484714438448772216455652149926853915994906411449060624060389471984462693728703606576983742789242589537928890128339345698845917704007271410270940931312344103086878766136760153750230713755344154605553955373443045724127774475354376473532164766088040396257968918171462887511404882424045248100880718305751690354761180042096505762362509759999403518264432114754935489568
tolerance = 5873697.0
nearTolerance = 105882.0
light = 1 / 4096
one = real(2) ** 1092
penalty = one * one
half = sqrt(2) / 2
assert span <= 2000 and 0 < nearTolerance and nearTolerance <= tolerance and light * tolerance ** 2 <= nearTolerance ** 2

# The coefficients have the symmetry of the octagon, because they depend only on the largest key in the orbit.
def key(a: Nat, b: Nat, c: Nat, d: Nat) -> Nat:
    return a * 549755813888 + c * 67108864 + b * 8192 + d
def top2(a: Nat, b: Nat, c: Nat, d: Nat) -> Nat:
    return max(key(a, b, c, d), key(a, 4096 - d, 4096 - c, 4096 - b))
def top4(a: Nat, b: Nat, c: Nat, d: Nat) -> Nat:
    return max(top2(a, b, c, d), top2(4096 - a, 4096 - b, 4096 - c, 4096 - d))
def top8(a: Nat, b: Nat, c: Nat, d: Nat) -> Nat:
    return max(top4(a, b, c, d), top4(4096 - c, 4096 - d, a, b))
def top16(a: Nat, b: Nat, c: Nat, d: Nat) -> Nat:
    return max(top8(a, b, c, d), top8(4096 - d, a, b, c))
def tie1(m: Nat, a: Nat, b: Nat, c: Nat, d: Nat) -> Nat:
    return 1 if key(a, b, c, d) == m else 0
def tie2(m: Nat, a: Nat, b: Nat, c: Nat, d: Nat) -> Nat:
    return tie1(m, a, b, c, d) + tie1(m, a, 4096 - d, 4096 - c, 4096 - b)
def tie4(m: Nat, a: Nat, b: Nat, c: Nat, d: Nat) -> Nat:
    return tie2(m, a, b, c, d) + tie2(m, 4096 - a, 4096 - b, 4096 - c, 4096 - d)
def tie8(m: Nat, a: Nat, b: Nat, c: Nat, d: Nat) -> Nat:
    return tie4(m, a, b, c, d) + tie4(m, 4096 - c, 4096 - d, a, b)
def tie16(m: Nat, a: Nat, b: Nat, c: Nat, d: Nat) -> Nat:
    return tie8(m, a, b, c, d) + tie8(m, 4096 - d, a, b, c)
def top(a: Nat, b: Nat, c: Nat, d: Nat) -> Nat:
    return key(a, b, c, d) if 2048 < c and c < a and b < a and d < a and 4096 < a + b and 4096 < a + d else top16(a, b, c, d)
# The order of the stabiliser if this wave has the largest key in its orbit, and otherwise 0.
def ties(a: Nat, b: Nat, c: Nat, d: Nat) -> Nat:
    return 1 if 2048 < c and c < a and b < a and d < a and 4096 < a + b and 4096 < a + d else tie16(key(a, b, c, d), a, b, c, d) if key(a, b, c, d) == top16(a, b, c, d) else 0
def share(x: Real, n: Nat) -> Real:
    return 0 if n == 0 else x / n

# Tile (s, t) has a = 2047 + 8 s + i and c = 2047 + 8 t + k, for i, k < 8, and b + skewB and d + skewD just beyond its corner.
def skewB(a: Nat, c: Nat) -> Nat:
    return (a + c) * 181 // 256
def skewD(a: Nat, c: Nat) -> Nat:
    return (c + 4096 - a) * 181 // 256
# A coefficient is cut to zero unless the tiles cover it and its neighbours.
@table(8 * rows - 2, 8 * cols - 2, 2)
def least(x: Nat, y: Nat, k: Nat) -> Nat:
    return max(max(corner(x // 8, y // 8, k), corner((x + 2) // 8, y // 8, k)), max(corner(x // 8, (y + 2) // 8, k), corner((x + 2) // 8, (y + 2) // 8, k)))
def far(s: Nat, t: Nat, k: Nat) -> Nat:
    return corner(s, t, k) + width(s, t, k)
@table(8 * rows - 2, 8 * cols - 2, 2)
def most(x: Nat, y: Nat, k: Nat) -> Nat:
    return min(min(far(x // 8, y // 8, k), far((x + 2) // 8, y // 8, k)), min(far(x // 8, (y + 2) // 8, k), far((x + 2) // 8, (y + 2) // 8, k)))
def kept(a: Nat, b: Nat, c: Nat, d: Nat) -> Real:
    return value(a, b, c, d) if 2048 <= a and a < 2046 + 8 * rows and 2048 <= c and c < 2046 + 8 * cols and max(max(a, b), max(c, d)) <= 2048 + span and 2048 <= min(b, d) + span and least(a - 2048, c - 2048, 0) + 1 < b + skewB(a, c) and b + skewB(a, c) < most(a - 2048, c - 2048, 0) and least(a - 2048, c - 2048, 1) + 1 < d + skewD(a, c) and d + skewD(a, c) < most(a - 2048, c - 2048, 1) else 0
def ofKey(m: Nat) -> Real:
    return kept(m // 549755813888, m // 8192 % 8192, m // 67108864 % 8192, m % 8192)
def amplitude(a: Nat, b: Nat, c: Nat, d: Nat) -> Real:
    return ofKey(top(a, b, c, d))

@table(rows, cols)
def mass(s: Nat, t: Nat) -> Real:
    return abs(massShare(s, t)) * real(2) ** massScale(s, t)
total = 16 * sum(mass(s, t) for s in range(rows) for t in range(cols))
assert rows <= 250 and cols <= 250 and all(skewB(2055 + 8 * s, 2055 + 8 * t) <= corner(s, t, 0) and far(s, t, 0) < 4096 + skewB(2046 + 8 * s, 2046 + 8 * t) and skewD(2046 + 8 * s, 2055 + 8 * t) <= corner(s, t, 1) and far(s, t, 1) < 4096 + skewD(2055 + 8 * s, 2046 + 8 * t) for s in range(rows) for t in range(cols))

# The size of a wave's momentum is within 2.3 of sqrt(8 ring + 2). The residual may grow with it, because fast waves matter less.
def ring(b: Nat, d: Nat) -> Nat:
    x = b - 4944 + (4943 - b)
    y = d - 4944 + (4943 - d)
    return (x * (x + 1) + y * (y + 1)) // 2
@table(6562)
def allowed(i: Nat) -> Real:
    return min(abs(limit(i)) + 1, nearTolerance if i < 34 else tolerance)
@table(6562)
def cost(i: Nat) -> Real:
    return 0 if i < 34 else (allowed(i) / (sqrt(8 * i + 2) - 15.65)) ** 2
fastCost = 1024 * sum(cost(ring(corner(s, t, 0) + (j + 1), corner(s, t, 1) + (l + 1))) for s in range(rows) for t in range(cols) for j in range(width(s, t, 0)) for l in range(width(s, t, 1)))

# The trial function stays away from zero, because its head times a short series is close to 1.
side = 4 * reach + 3
@table(side + 2 * reach, side + 2 * reach, side + 2 * reach, side + 2 * reach)
def head(a: Nat, b: Nat, c: Nat, d: Nat) -> Real:
    return amplitude(a + 2047 - 3 * reach, b + 2047 - 3 * reach, c + 2047 - 3 * reach, d + 2047 - 3 * reach) if 2 * reach <= min(min(a, b), min(c, d)) and max(max(a, b), max(c, d)) < side else 0
assert reach <= 100 and all(shift(i, k) <= 2 * reach for i in range(terms) for k in range(4))
defect = sum(abs(sum(inverse(i) * head(a + shift(i, 0), b + shift(i, 1), c + shift(i, 2), d + shift(i, 3)) for i in range(terms)) - (one if a == 2 * reach + 1 and b == a and c == a and d == a else 0)) for b in range(side) for d in range(side) for a in range(side) for c in range(side))
headMass = sum(abs(head(a, b, c, d)) for b in range(side) for d in range(side) for a in range(side) for c in range(side))
inverseMass = sum(abs(inverse(i)) for i in range(terms))
minimum = (one - defect) / inverseMass - (total - headMass)
assert 0 < inverseMass and 0 < one and 0 < show(minimum / one)

# The tile's share of the sum of amplitude times residual, plus a penalty if any residual, or its mass, is too large.
@table(rows, cols)
def tile(s: Nat, t: Nat) -> Real:
    b = corner(s, t, 0)
    d = corner(s, t, 1)
    m = width(s, t, 0)
    n = width(s, t, 1)
    # Adding and subtracting this drops the digits that don't matter here.
    big = real(2) ** blur(s, t)
    def up(i: Nat, k: Nat) -> Nat:
        return skewB(2046 + 8 * s + i, 2046 + 8 * t + k)
    def down(i: Nat, k: Nat) -> Nat:
        return skewD(2046 + 8 * s + i, 2046 + 8 * t + k)
    @table(m + 2, n + 2, 10, 10)
    def box(j: Nat, l: Nat, i: Nat, k: Nat) -> Real:
        return amplitude(2046 + 8 * s + i, b + j - up(i, k), 2046 + 8 * t + k, d + l - down(i, k))
    # n1 - n3 is u + b + down(9, 0) - (d + n + up(9, 9)), and n1 + n3 is v + b + d - (4094 + up(9, 9) + down(0, 9)).
    highB = up(9, 9)
    lowD = down(9, 0)
    highD = down(0, 9)
    @table(m + n + 28, 8)
    def kineticX(u: Nat, i: Nat) -> Real:
        return 4 * (real(8 * s + i) - 1 + (real(b + u + lowD) - real(d + n + highB)) * half) ** 2 / hop + big - big
    @table(m + n + 28, 8)
    def kineticY(v: Nat, k: Nat) -> Real:
        return (4 * (real(8 * t + k) - 1 + (real(b + d + v) - real(4094 + highB + highD)) * half) ** 2 - energy) / hop + 8 + big - big
    def order(j: Nat, l: Nat, i: Nat, k: Nat) -> Nat:
        return ties(2046 + 8 * s + (i + 1), b + (j + 1) - up(i + 1, k + 1), 2046 + 8 * t + (k + 1), d + (l + 1) - down(i + 1, k + 1))
    def term(j: Nat, l: Nat, i: Nat, k: Nat, x: Real, e: Real) -> Real:
        p = up(i + 1, k + 1)
        q = down(i + 1, k + 1)
        y = box(j + 1 + up(i + 2, k + 1) - p, l + 1 + down(i + 2, k + 1) - q, i + 2, k + 1) + box(j + 1 + up(i, k + 1) - p, l + 1 + down(i, k + 1) - q, i, k + 1) + box(j + 2, l + 1, i + 1, k + 1) + box(j, l + 1, i + 1, k + 1) + box(j + 1 + up(i + 1, k + 2) - p, l + 1 + down(i + 1, k + 2) - q, i + 1, k + 2) + box(j + 1 + up(i + 1, k) - p, l + 1 + down(i + 1, k) - q, i + 1, k) + box(j + 1, l + 2, i + 1, k + 1) + box(j + 1, l, i + 1, k + 1)
        r = -y if x == 0 else (kineticX(j + n + highB + q - (l + p + lowD), i) + kineticY(j + l + highB + highD - (p + q), k)) * x - y
        return 0 if x == 0 and y == 0 else (x * r if order(j, l, i, k) == 1 else share(x * r, order(j, l, i, k))) if abs(r) < e else penalty
    def size(j: Nat, l: Nat, i: Nat, k: Nat, x: Real) -> Real:
        return abs(x) if order(j, l, i, k) == 1 else share(abs(x), order(j, l, i, k))
    def terms64(j: Nat, l: Nat, e: Real) -> Real:
        return sum(term(j, l, i, k, box(j + 1, l + 1, i + 1, k + 1), e) for i in range(8) for k in range(8))
    # Fast waves count extra in the mass.
    def sizes64(j: Nat, l: Nat) -> Real:
        return sum(size(j, l, i, k, box(j + 1, l + 1, i + 1, k + 1)) for i in range(8) for k in range(8)) / (1 if ring(b + (j + 1), d + (l + 1)) < 16 else light)
    return sum(terms64(j, l, allowed(ring(b + (j + 1), d + (l + 1)))) for j in range(m) for l in range(n)) if sum(sizes64(j, l) for j in range(m) for l in range(n)) <= mass(s, t) else penalty
overlap = 16 * sum(tile(s, t) for s in range(rows) for t in range(cols))
assert all(tile(s, t) + tolerance * mass(s, t) < penalty for s in range(rows) for t in range(cols))

# The bounds. Products of two waves give at most `count` momenta, which are at least 1 / crowding apart.
count = (4 * real(span) + 5) ** 4
crowding = 8 * real(span) + 9
variance = total * (hop ** 2 * (fastCost + nearTolerance ** 2 * (9 * (4 * real(span) + 5) ** 2 * (1 + log((2 * real(span) + 3) ** 4)))))
first = count * (total * (hop * tolerance) * crowding)
second = 2 * first ** 2 * crowding / minimum ** 2
mean = hop * abs(show(overlap)) / minimum ** 2
lower = 2.70470986564147417697066124185307405662804701404883047156052696712753372620724649924453804128863176344469662500563606015353591749395335371140583364945902683608242146745542147411553307645597112455481035109916110660438804274277340850063777640451092331943381350352459761021770005756964916991356277294847144384487722164556521499268539159949064114490606240603894719844626937287036065769837427892425895379288901283393456988459177040072714102709409313123441030868787661367601537502307137553441546055539553734430457241277744753543764735321647660880403962579689181714628875114048824240452481008807183057516903547611800420965057623625097599994034354190
upper = 2.70470986564147417697066124185307405662804701404883047156052696712753372620724649924453804128863176344469662500563606015353591749395335371140583364945902683608242146745542147411553307645597112455481035109916110660438804274277340850063777640451092331943381350352459761021770005756964916991356277294847144384487722164556521499268539159949064114490606240603894719844626937287036065769837427892425895379288901283393456988459177040072714102709409313123441030868787661367601537502307137553441546055539553734430457241277744753543764735321647660880403962579689181714628875114048824240452481008807183057516903547611800420965057623625097599994035183471
assert lower <= energy - mean - (total * variance + 4 * first * second + 2 * second ** 2) / minimum ** 4
assert energy + mean < upper
```

The certificate's arrays, by value or by size: constant: 43 × 4; core: 2549995; coreBase: 158; growth: 793440; limit: 6562; corner: 107 × 40 × 2; width: 107 × 40 × 2; massScale: 107 × 40; massShare: 107 × 40; blur: 107 × 40; shift: 1000 × 4; inverse: 1000.

The calls to `show` printed:

```text
[0.2556928517932437955322030 +/- 4.42e-26]
[40897285776.20935759539134 +/- 2.32e+12]
```

## Proof

Comments that start with `-->` or `/->` are Lean's own output: what is new in the first goal and its hypotheses before the next tactic, apart from very long entries. In them, … is a subterm that hasn't changed since that goal or hypothesis was last shown.

```lean
noncomputable section
namespace QC
open Finset

/-! ### Calculus in the plane -/

def D (k : Fin 2) (f : Space → ℝ) (x : Space) : ℝ := fderiv ℝ f x (EuclideanSpace.single k 1)

/-- `f` is smooth, with gradient `f'`. -/
structure Grad (f : Space → ℝ) (f' : Fin 2 → Space → ℝ) : Prop where
  sm : ContDiff ℝ (⊤ : ℕ∞) f
  eq : ∀ k x, D k f x = f' k x

/-- `F` is a smooth vector field, with divergence `u`. -/
def Dvg (F : Fin 2 → Space → ℝ) (u : Space → ℝ) : Prop :=
  ∃ F' : Fin 2 → Fin 2 → Space → ℝ, (∀ j, Grad (F j) (F' j)) ∧ ∀ x, u x = F' 0 0 x + F' 1 1 x

section
variable {f g : Space → ℝ} {f' g' : Fin 2 → Space → ℝ}

lemma Grad.has (h : Grad f f') (x : Space) : HasFDerivAt f (fderiv ℝ f x) x :=
  (h.sm.differentiable (by simp) x).hasFDerivAt

lemma Grad.self (h : ContDiff ℝ (⊤ : ℕ∞) f) : Grad f (fun k => D k f) := ⟨h, fun _ _ => rfl⟩

lemma Grad.congr (h : Grad f f') (e : ∀ k x, f' k x = g' k x) : Grad f g' :=
  ⟨h.sm, fun k x => (h.eq k x).trans (e k x)⟩

lemma Grad.const (a : ℝ) : Grad (fun _ => a) (fun _ _ => 0) := ⟨contDiff_const, by simp [D]⟩

lemma Grad.add (h : Grad f f') (i : Grad g g') :
    Grad (fun x => f x + g x) (fun k x => f' k x + g' k x) := by
  refine ⟨h.sm.add i.sm, fun k x => ?_⟩
  --> k : Fin 2;  x : Space  ⊢ D k (fun x => f x + g x) x = f' k x + g' k x
  rw [← h.eq, ← i.eq, D, ((h.has x).fun_add (i.has x)).fderiv]; /-> ⊢ (fderiv ℝ f x + fderiv ℝ g x) (EuclideanSpace.single k 1) = D k f x + D k g x -/ rfl

lemma Grad.mul (h : Grad f f') (i : Grad g g') :
    Grad (fun x => f x * g x) (fun k x => f x * g' k x + g x * f' k x) := by
  refine ⟨h.sm.mul i.sm, fun k x => ?_⟩
  --> k : Fin 2;  x : Space  ⊢ D k (fun x => f x * g x) x = f x * g' k x + g x * f' k x
  rw [← h.eq, ← i.eq, D, ((h.has x).fun_mul (i.has x)).fderiv]; /-> ⊢ (f x • fderiv ℝ g x + g x • fderiv ℝ f x) (EuclideanSpace.single k 1) = f x * D k g x + g x * D k f x -/ rfl

lemma Grad.comp (h : Grad f f') {u u' : ℝ → ℝ} (sm : ContDiff ℝ (⊤ : ℕ∞) fun x => u (f x))
    (hu : ∀ x, HasDerivAt u (u' (f x)) (f x)) :
    Grad (fun x => u (f x)) (fun k x => u' (f x) * f' k x) := by
  refine ⟨sm, fun k x => ?_⟩
  --> k : Fin 2;  x : Space  ⊢ D k (fun x => u (f x)) x = u' (f x) * f' k x
  have := ((hu x).comp_hasFDerivAt x (h.has x)).fderiv
  --> this : fderiv ℝ (u ∘ f) x = u' (f x) • fderiv ℝ f x
  rw [← h.eq]
  --> ⊢ D k (fun x => u (f x)) x = u' (f x) * D k f x
  exact congrArg (fun L : Space →L[ℝ] ℝ => L (EuclideanSpace.single k 1)) this

lemma Grad.inv (h : Grad f f') (n : ∀ x, f x ≠ 0) :
    Grad (fun x => (f x)⁻¹) (fun k x => -(f x ^ 2)⁻¹ * f' k x) :=
  h.comp (u := fun y => y⁻¹) (u' := fun y => -(y ^ 2)⁻¹) (h.sm.inv n) fun x => hasDerivAt_inv (n x)

lemma Grad.sin (h : Grad f f') :
    Grad (fun x => Real.sin (f x)) (fun k x => Real.cos (f x) * f' k x) :=
  h.comp h.sm.sin fun _ => Real.hasDerivAt_sin _

lemma Grad.cos (h : Grad f f') :
    Grad (fun x => Real.cos (f x)) (fun k x => -Real.sin (f x) * f' k x) :=
  h.comp (u' := fun y => -Real.sin y) h.sm.cos fun _ => Real.hasDerivAt_cos _

lemma Grad.coord (j : Fin 2) : Grad (fun x => x j) (fun k _ => if j = k then 1 else 0) := by
  refine ⟨(EuclideanSpace.proj j : Space →L[ℝ] ℝ).contDiff, fun k x => ?_⟩
  --> k : Fin 2;  x : Space  ⊢ D k (fun x => x.ofLp j) x = if j = k then 1 else 0
  change fderiv ℝ (EuclideanSpace.proj j : Space →L[ℝ] ℝ) x _ = _
  --> ⊢ (fderiv ℝ (⇑(EuclideanSpace.proj j)) x) (EuclideanSpace.single k 1) = if j = k then 1 else 0
  rw [ContinuousLinearMap.fderiv]; /-> ⊢ (EuclideanSpace.proj j) (EuclideanSpace.single k 1) = if j = k then 1 else 0 -/ simp

lemma Grad.sum {ι : Type} (s : Finset ι) {f : ι → Space → ℝ} {f' : ι → Fin 2 → Space → ℝ}
    (h : ∀ i, Grad (f i) (f' i)) :
    Grad (fun x => ∑ i ∈ s, f i x) (fun k x => ∑ i ∈ s, f' i k x) := by
  classical
  induction s using Finset.induction_on with
  --> ⊢ Grad (fun x => ∑ i ∈ ∅, f i x) fun k x => ∑ i ∈ ∅, f' i k x
  | empty => simpa using Grad.const 0
  --> a : ι;  ha : a ∉ s;  ih : Grad (fun x => ∑ i ∈ s, f i x) fun k x => ∑ i ∈ s, f' i k x
  --> ⊢ Grad (fun x => ∑ i ∈ insert a s, f i x) fun k x => ∑ i ∈ insert a s, f' i k x
  | insert a s ha ih => simpa [sum_insert ha] using (h a).add ih

lemma Grad.scale (h : Grad f f') (a : ℝ) : Grad (fun x => a * f x) (fun k x => a * f' k x) :=
  ((Grad.const a).mul h).congr (by simp)

lemma Grad.cont (h : Grad f f') (k : Fin 2) : Continuous (f' k) := by
  rw [← funext (h.eq k)]
  --> ⊢ Continuous (D k f)
  exact (h.sm.continuous_fderiv (by simp)).clm_apply continuous_const

lemma Grad.supp (h : Grad f f') (c : HasCompactSupport f) (k : Fin 2) :
    HasCompactSupport (f' k) := by
  rw [← funext (h.eq k)]; /-> ⊢ HasCompactSupport (D k f) -/ exact c.fderiv_apply ℝ _

lemma Grad.integral (h : Grad f f') (c : HasCompactSupport f) (k : Fin 2) :
    Integrable (f' k) ∧ ∫ x, f' k x = 0 := by
  have i : Integrable (f' k) := (h.cont k).integrable_of_hasCompactSupport (h.supp c k)
  have e : ∀ x, fderiv ℝ f x (EuclideanSpace.single k 1) = f' k x := h.eq k
  have := integral_mul_fderiv_eq_neg_fderiv_mul_of_integrable (μ := volume)
    (f := fun _ : Space => (1 : ℝ)) (g := f) (v := EuclideanSpace.single k 1) (by simp)
    (by simpa [e] using i) (by simpa using h.sm.continuous.integrable_of_hasCompactSupport c)
    (by simp) (fun x _ => (h.has x).differentiableAt)
  --> this : ∫ (x : Space), 1 * (fderiv ℝ f x) (EuclideanSpace.single k 1) = -∫ (x : Space), (fderiv ℝ (fun x => 1) x) (EuclideanSpace.single k 1) * f x
  exact ⟨i, by simpa [e] using this⟩

lemma Dvg.add {F G u v} (h : Dvg F u) (i : Dvg G v) :
    Dvg (fun j x => F j x + G j x) (fun x => u x + v x) := by
  obtain ⟨F', a, b⟩ := h
  --> F' : Fin 2 → Fin 2 → Space → ℝ;  a : ∀ (j : Fin 2), Grad (F j) (F' j)
  --> b : ∀ (x : Space), u x = F' 0 0 x + F' 1 1 x
  obtain ⟨G', c, d⟩ := i
  --> G' : Fin 2 → Fin 2 → Space → ℝ;  c : ∀ (j : Fin 2), Grad (G j) (G' j)
  --> d : ∀ (x : Space), v x = G' 0 0 x + G' 1 1 x
  exact ⟨_, fun j => (a j).add (c j), fun x => by simp only [b, d]; /-> x : Space  ⊢ F' 0 0 x + F' 1 1 x + (G' 0 0 x + G' 1 1 x) = F' 0 0 x + G' 0 0 x + (F' 1 1 x + G' 1 1 x) -/ ring⟩

lemma Dvg.scale {F u} (h : Dvg F u) (t : ℝ) : Dvg (fun j x => t * F j x) (fun x => t * u x) := by
  obtain ⟨F', a, b⟩ := h
  --> F' : Fin 2 → Fin 2 → Space → ℝ;  a : ∀ (j : Fin 2), Grad (F j) (F' j)
  --> b : ∀ (x : Space), u x = F' 0 0 x + F' 1 1 x
  exact ⟨_, fun j => (a j).scale t, fun x => by simp only [b]; /-> x : Space  ⊢ t * (F' 0 0 x + F' 1 1 x) = t * F' 0 0 x + t * F' 1 1 x -/ ring⟩

lemma Dvg.congr {F u v} (h : Dvg F u) (e : ∀ x, u x = v x) : Dvg F v := funext e ▸ h

/-- An inequality that holds up to a divergence can be integrated. -/
lemma Dvg.integrate {A u} (h : Dvg A u) (sm : ContDiff ℝ (⊤ : ℕ∞) f) (c : HasCompactSupport f)
    {p q : Space → ℝ} (ip : Integrable p) (iq : Integrable q)
    (le : ∀ x, p x + (u x * f x ^ 2 + 2 * f x * (A 0 x * D 0 f x + A 1 x * D 1 f x)) ≤ q x) :
    ∫ x, p x ≤ ∫ x, q x := by
  obtain ⟨A', a, b⟩ := h
  --> A' : Fin 2 → Fin 2 → Space → ℝ;  a : ∀ (j : Fin 2), Grad (A j) (A' j)
  --> b : ∀ (x : Space), u x = A' 0 0 x + A' 1 1 x
  have t := fun j => ((a j).mul ((Grad.self sm).mul (Grad.self sm))).integral
    (c.mul_left.mul_left) j
  --> t : ∀ (j : Fin 2), Integrable (fun x => A j x * (f x * D j f x + f x * D j f x) + f x * f x * A' j j x) volume ∧ ∫ (x : Space), A j x * (f x * D j f x + f x * D j f x) + f x * f x * A' j j x = 0
  have := integral_mono (ip.fun_add ((t 0).1.fun_add (t 1).1)) iq
    (fun x => by have := le x; rw [b] at this; dsimp only; /-> x : Space;  this : p x + ((A' 0 0 x + A' 1 1 x) * f x ^ 2 + 2 * f x * (A 0 x * D 0 f x + A 1 x * D 1 f x)) ≤ q x  ⊢ p x + (A 0 x * (f x * D 0 f x + f x * D 0 f x) + f x * f x * A' 0 0 x + (A 1 x * (f x * D 1 f x + f x * D 1 f x) + f x * f x * A' 1 1 x)) ≤ q x -/ linarith)
  --> this : ∫ (x : Space), p x + (A 0 x * (f x * D 0 f x + f x * D 0 f x) + f x * f x * A' 0 0 x + (A 1 x * (f x * D 1 f x + f x * D 1 f x) + f x * f x * A' 1 1 x)) ≤ ∫ (x : Space), q x
  rwa [integral_add ip ((t 0).1.fun_add (t 1).1), integral_add (t 0).1 (t 1).1, (t 0).2, (t 1).2,
    add_zero, add_zero] at this

lemma gradSq_eq (f : Space → ℝ) (x : Space) : gradSq f x = D 0 f x ^ 2 + D 1 f x ^ 2 := by
  simp [gradSq, D]

lemma int_sq (h : Continuous f) (c : HasCompactSupport f) : Integrable fun x => f x ^ 2 := by
  simp only [sq]; exact (h.mul h).integrable_of_hasCompactSupport c.mul_left

lemma int_grad (sm : ContDiff ℝ (⊤ : ℕ∞) f) (c : HasCompactSupport f) :
    Integrable fun x => gradSq f x := by
  simp only [gradSq_eq]
  --> ⊢ Integrable (fun x => D 0 f x ^ 2 + D 1 f x ^ 2) volume
  have t := fun k => int_sq ((Grad.self sm).cont k) ((Grad.self sm).supp c k)
  --> t : ∀ (k : Fin 2), Integrable (fun x => D k f x ^ 2) volume
  exact (t 0).add (t 1)

lemma int_energy (sm : ContDiff ℝ (⊤ : ℕ∞) f) (c : HasCompactSupport f) :
    Integrable fun x => gradSq f x + potential x * f x ^ 2 := by
  have v : Continuous potential := by unfold potential; /-> ⊢ Continuous fun x => depth * ∑ j ∈ range waves, Real.sin (x.ofLp 0 * Real.cos (↑j * Real.pi / ↑waves) + x.ofLp 1 * Real.sin (↑j * Real.pi / ↑waves)) ^ 2 -/ fun_prop
  refine (int_grad sm c).add ?_
  --> ⊢ Integrable (fun x => potential x * f x ^ 2) volume
  simp only [sq]
  --> ⊢ Integrable (fun x => potential x * (f x * f x)) volume
  exact (v.mul (sm.continuous.mul sm.continuous)).integrable_of_hasCompactSupport
    c.mul_left.mul_left

/-- Completing the square `|∇ψ - A ψ|²`. -/
theorem riccati {A u} {L : ℝ} (h : Dvg A u)
    (le : ∀ x, u x + A 0 x ^ 2 + A 1 x ^ 2 ≤ potential x - L) : Claim L := by
  intro f sm c
  --> f : Space → ℝ;  sm : ContDiff ℝ (↑⊤) f;  c : HasCompactSupport f
  --> ⊢ L * ∫ (x : Space), f x ^ 2 ≤ ∫ (x : Space), gradSq f x + potential x * f x ^ 2
  rw [← integral_const_mul]
  --> ⊢ ∫ (a : Space), L * f a ^ 2 ≤ ∫ (x : Space), gradSq f x + potential x * f x ^ 2
  refine h.integrate sm c ((int_sq sm.continuous c).const_mul L) (int_energy sm c) fun x => ?_
  --> x : Space
  --> ⊢ L * f x ^ 2 + (u x * f x ^ 2 + 2 * f x * (A 0 x * D 0 f x + A 1 x * D 1 f x)) ≤ gradSq f x + potential x * f x ^ 2
  rw [gradSq_eq]
  --> ⊢ … ≤ D 0 f x ^ 2 + D 1 f x ^ 2 + potential x * f x ^ 2
  linarith [mul_le_mul_of_nonneg_right (le x) (sq_nonneg (f x)),
    sq_nonneg (D 0 f x - A 0 x * f x), sq_nonneg (D 1 f x - A 1 x * f x)]

end

/-! ### Sums of plane waves, with momenta `κ · n` for `n` in a group `Λ` -/

section
variable {Λ : Type} [AddCommGroup Λ] [DecidableEq Λ] (κ : Fin 2 → Λ →+ ℝ)

def ph (n : Λ) (x : Space) : ℝ := κ 0 n * x 0 + κ 1 n * x 1
def ksq (n : Λ) : ℝ := κ 0 n ^ 2 + κ 1 n ^ 2

lemma ph_add (n m : Λ) (x) : ph κ (n + m) x = ph κ n x + ph κ m x := by simp [ph]; /-> ⊢ ((κ 0) n + (κ 0) m) * x.ofLp 0 + ((κ 1) n + (κ 1) m) * x.ofLp 1 = (κ 0) n * x.ofLp 0 + (κ 1) n * x.ofLp 1 + ((κ 0) m * x.ofLp 0 + (κ 1) m * x.ofLp 1) -/ ring
lemma ph_neg (n : Λ) (x) : ph κ (-n) x = -ph κ n x := by simp [ph]; /-> ⊢ -((κ 0) n * x.ofLp 0) + -((κ 1) n * x.ofLp 1) = -((κ 1) n * x.ofLp 1) + -((κ 0) n * x.ofLp 0) -/ ring
lemma ph_sub (n m : Λ) (x) : ph κ (n - m) x = ph κ n x - ph κ m x := by simp [ph]; /-> ⊢ ((κ 0) n - (κ 0) m) * x.ofLp 0 + ((κ 1) n - (κ 1) m) * x.ofLp 1 = (κ 0) n * x.ofLp 0 + (κ 1) n * x.ofLp 1 - ((κ 0) m * x.ofLp 0 + (κ 1) m * x.ofLp 1) -/ ring
lemma ph_zero (x) : ph κ 0 x = 0 := by simp [ph]

lemma grad_ph (n : Λ) : Grad (ph κ n) (fun k _ => κ k n) :=
  (((Grad.coord 0).scale (κ 0 n)).add ((Grad.coord 1).scale (κ 1 n))).congr
    (by intro k x; /-> k : Fin 2;  x : Space  ⊢ (((κ 0) n * if 0 = k then 1 else 0) + (κ 1) n * if 1 = k then 1 else 0) = (κ k) n -/ fin_cases k <;> simp)

lemma dvg_sin {ι : Type} (s : Finset ι) (a : ι → ℝ) (ν : ι → Λ) :
    Dvg (fun j x => ∑ i ∈ s, a i * κ j (ν i) * Real.sin (ph κ (ν i) x))
      (fun x => ∑ i ∈ s, a i * ksq κ (ν i) * Real.cos (ph κ (ν i) x)) := by
  refine ⟨_, fun j => Grad.sum s fun i => (grad_ph κ (ν i)).sin.scale (a i * κ j (ν i)),
    fun x => ?_⟩
  --> x : Space
  --> ⊢ (fun x => …) x = ∑ i ∈ s, a i * (κ 0) (ν i) * (Real.cos (ph κ (ν i) x) * (κ 0) (ν i)) + ∑ i ∈ s, a i * (κ 1) (ν i) * (Real.cos (ph κ (ν i) x) * (κ 1) (ν i))
  simp only [← sum_add_distrib, ksq]
  --> ⊢ ∑ i ∈ s, a i * ((κ 0) (ν i) ^ 2 + (κ 1) (ν i) ^ 2) * Real.cos (ph κ (ν i) x) = ∑ x_1 ∈ s, (a x_1 * (κ 0) (ν x_1) * (Real.cos (ph κ (ν x_1) x) * (κ 0) (ν x_1)) + a x_1 * (κ 1) (ν x_1) * (Real.cos (ph κ (ν x_1) x) * (κ 1) (ν x_1)))
  exact sum_congr rfl fun _ _ => by ring

/-- `e j` is the momentum of the `j`-th standing wave. -/
def Lasers (e : ℕ → Λ) : Prop :=
  ∀ j < waves, κ 0 (e j) = 2 * Real.cos (j * Real.pi / waves) ∧
    κ 1 (e j) = 2 * Real.sin (j * Real.pi / waves)

lemma potential_eq {e : ℕ → Λ} (he : Lasers κ e) (x : Space) :
    potential x = depth / 2 * waves - depth / 2 * ∑ j ∈ range waves, Real.cos (ph κ (e j) x) := by
  have : ∀ j ∈ range waves,
      Real.sin (x 0 * Real.cos (j * Real.pi / waves) + x 1 * Real.sin (j * Real.pi / waves)) ^ 2
        = 1 / 2 - Real.cos (ph κ (e j) x) / 2 := fun j hj => by
    --> j : ℕ;  hj : j ∈ range waves
    --> ⊢ Real.sin (x.ofLp 0 * Real.cos (↑j * Real.pi / ↑waves) + x.ofLp 1 * Real.sin (↑j * Real.pi / ↑waves)) ^ 2 = 1 / 2 - Real.cos (ph κ (e j) x) / 2
    obtain ⟨a, b⟩ := he j (mem_range.1 hj)
    --> a : (κ 0) (e j) = 2 * Real.cos (↑j * Real.pi / ↑waves)
    --> b : (κ 1) (e j) = 2 * Real.sin (↑j * Real.pi / ↑waves)
    rw [Real.sin_sq_eq_half_sub, ph, a, b]; congr 3; /-> ⊢ 2 * … = 2 * Real.cos (↑j * Real.pi / ↑waves) * x.ofLp 0 + 2 * Real.sin (↑j * Real.pi / ↑waves) * x.ofLp 1 -/ ring
  rw [potential, sum_congr rfl this, sum_sub_distrib, sum_const, card_range, nsmul_eq_mul, ← sum_div]
  --> ⊢ depth * (↑waves * (1 / 2) - (∑ i ∈ range waves, Real.cos (ph κ (e i) x)) / 2) = …
  ring

end
end QC

namespace QC
open Finset

/-! ### An extended trial function gives bounds of second order in its residual -/

theorem lower_of {φ φ' lap F u} {L : ℝ} (h : Grad φ φ') (hl : Dvg φ' lap) (n : ∀ x, φ x ≠ 0)
    (hF : Dvg F u) (le : ∀ x, lap x / φ x + u x / φ x ^ 2 + (F 0 x ^ 2 + F 1 x ^ 2) / φ x ^ 4
      ≤ potential x - L) : Claim L := by
  obtain ⟨P, a, b⟩ := hl
  --> P : Fin 2 → Fin 2 → Space → ℝ;  a : ∀ (j : Fin 2), Grad (φ' j) (P j)
  --> b : ∀ (x : Space), lap x = P 0 0 x + P 1 1 x
  obtain ⟨Q, c, d⟩ := hF
  --> Q : Fin 2 → Fin 2 → Space → ℝ;  c : ∀ (j : Fin 2), Grad (F j) (Q j)
  --> d : ∀ (x : Space), u x = Q 0 0 x + Q 1 1 x
  refine riccati ⟨_, fun j => ((a j).add ((c j).mul (h.inv n))).mul (h.inv n), fun _ => rfl⟩
    fun x => le_trans (le_of_eq ?_) (le x)
  --> x : Space  ⊢ (long)
  have := n x
  --> this : φ x ≠ 0  ⊢ (long)
  simp only [b, d]; field_simp; /-> ⊢ φ x * (-(φ' 0 x * (φ' 0 x * φ x + F 0 x)) + (φ x ^ 2 * P 0 0 x + (-(φ' 0 x * F 0 x) + φ x * Q 0 0 x)) + (-(φ' 1 x * (φ x * φ' 1 x + F 1 x)) + (φ x ^ 2 * P 1 1 x + (-(φ' 1 x * F 1 x) + φ x * Q 1 1 x)))) + (φ' 0 x * φ x + F 0 x) ^ 2 + (φ x * φ' 1 x + F 1 x) ^ 2 = φ x ^ 2 * (φ x * (P 0 0 x + P 1 1 x) + (Q 0 0 x + Q 1 1 x)) + (F 0 x ^ 2 + F 1 x ^ 2) -/ ring

lemma flat (C : ℝ) : ∃ f : Space → ℝ, ContDiff ℝ (⊤ : ℕ∞) f ∧ HasCompactSupport f ∧
    C * ∫ x, gradSq f x < ∫ x, f x ^ 2 := by
  let b : ContDiffBump (0 : Space) := ⟨1, 2, by norm_num, by norm_num⟩
  have pos : 0 < ∫ x, b x ^ 2 := by
    simp only [sq]
    --> ⊢ 0 < ∫ (x : Space), ↑b x * ↑b x
    refine (b.continuous.mul b.continuous).integral_pos_of_hasCompactSupport_nonneg_nonzero (x := 0)
      b.hasCompactSupport.mul_left (fun x => mul_self_nonneg _) ?_
    --> ⊢ ↑b 0 * ↑b 0 ≠ 0
    have : b 0 = 1 := b.one_of_mem_closedBall (by simp [b])
    simp [this]
  obtain ⟨t, lt, t0⟩ : ∃ t : ℝ, C * (t ^ 2 * ∫ x, gradSq b x) < ∫ x, b x ^ 2 ∧ 0 < t := by
    have c : Continuous fun t : ℝ => C * (t ^ 2 * ∫ x, gradSq b x) := by fun_prop
    have := (c.tendsto 0).eventually (gt_mem_nhds (a := ∫ x, b x ^ 2) (by simpa using pos))
    --> this : ∀ᶠ (x : ℝ) in nhds 0, C * (x ^ 2 * ∫ (x : Space), gradSq (↑b) x) < ∫ (x : Space), ↑b x ^ 2
    exact ((this.filter_mono nhdsWithin_le_nhds).and (self_mem_nhdsWithin (s := Set.Ioi 0))).exists
  refine ⟨fun x => b (t • x), b.contDiff.comp (contDiff_const_smul t),
    b.hasCompactSupport.comp_smul t0.ne', ?_⟩
  --> ⊢ C * ∫ (x : Space), gradSq (fun x => ↑b (t • x)) x < ∫ (x : Space), (fun x => ↑b (t • x)) x ^ 2
  have e : ∀ x, gradSq (fun x => b (t • x)) x = t ^ 2 * gradSq b (t • x) := fun x => by
    --> x : Space  ⊢ gradSq (fun x => ↑b (t • x)) x = t ^ 2 * gradSq (↑b) (t • x)
    simp [gradSq, fderiv_comp_smul]; /-> ⊢ (t * (fderiv ℝ (↑b) (t • x)) (EuclideanSpace.single 0 1)) ^ 2 + (t * (fderiv ℝ (↑b) (t • x)) (EuclideanSpace.single 1 1)) ^ 2 = t ^ 2 * ((fderiv ℝ (↑b) (t • x)) (EuclideanSpace.single 0 1) ^ 2 + (fderiv ℝ (↑b) (t • x)) (EuclideanSpace.single 1 1) ^ 2) -/ ring
  simp only [e]
  --> ⊢ C * ∫ (x : Space), t ^ 2 * gradSq (↑b) (t • x) < ∫ (x : Space), ↑b (t • x) ^ 2
  rw [integral_const_mul, Measure.integral_comp_smul volume (gradSq b),
    Measure.integral_comp_smul volume (fun x => b x ^ 2), smul_eq_mul, smul_eq_mul]
  --> ⊢ C * (t ^ 2 * (|(t ^ Module.finrank ℝ Space)⁻¹| * ∫ (x : Space), gradSq (↑b) x)) < |(t ^ Module.finrank ℝ Space)⁻¹| * ∫ (x : Space), ↑b x ^ 2
  have : 0 < |(t ^ Module.finrank ℝ Space)⁻¹| := by positivity
  linarith [mul_lt_mul_of_pos_left lt this]

theorem upper_of {φ φ' lap F u} {U M B η : ℝ} (h : Grad φ φ') (hl : Dvg φ' lap) (hF : Dvg F u)
    (hM : ∀ x, |φ x| ≤ M) (hB : ∀ j x, |F j x| ≤ B) (η0 : 0 < η)
    (gap : ∀ x, φ x * ((potential x - U) * φ x - lap x) + η ≤ u x) : ¬Claim U := by
  intro cl
  --> cl : Claim U  ⊢ False
  obtain ⟨f, sm, c, lt⟩ := flat (2 / η * (M ^ 2 + 4 / η * B ^ 2))
  --> f : Space → ℝ;  sm : ContDiff ℝ (↑⊤) f;  c : HasCompactSupport f
  --> lt : 2 / η * (M ^ 2 + 4 / η * B ^ 2) * ∫ (x : Space), gradSq f x < ∫ (x : Space), f x ^ 2
  have g := h.mul (Grad.self sm)
  --> g : Grad (fun x => φ x * f x) fun k x => φ x * D k f x + f x * φ' k x
  have cg : HasCompactSupport fun x => φ x * f x := c.mul_left
  have hA : Dvg (fun j x => φ x * φ' j x) (fun x => φ x * lap x + φ' 0 x ^ 2 + φ' 1 x ^ 2) := by
    obtain ⟨P, a, b⟩ := hl
    --> P : Fin 2 → Fin 2 → Space → ℝ;  a : ∀ (j : Fin 2), Grad (φ' j) (P j)
    --> b : ∀ (x : Space), lap x = P 0 0 x + P 1 1 x
    exact ⟨_, fun j => h.mul (a j), fun x => by simp only [b]; /-> x : Space  ⊢ φ x * (P 0 0 x + P 1 1 x) + φ' 0 x ^ 2 + φ' 1 x ^ 2 = φ x * P 0 0 x + φ' 0 x * φ' 0 x + (φ x * P 1 1 x + φ' 1 x * φ' 1 x) -/ ring⟩
  have i1 := (int_sq sm.continuous c).const_mul (η / 2)
  --> i1 : Integrable (fun x => η / 2 * f x ^ 2) volume
  have i2 := (int_sq g.sm.continuous cg).const_mul U
  --> i2 : Integrable (fun x => U * (φ x * f x) ^ 2) volume
  have i3 := (int_grad sm c).const_mul (M ^ 2 + 4 / η * B ^ 2)
  --> i3 : Integrable (fun x => (M ^ 2 + 4 / η * B ^ 2) * gradSq f x) volume
  have := ((hA.add hF).scale (-1)).integrate sm c ((int_energy g.sm cg).fun_add i1) (i2.fun_add i3)
    (fun x => by
      --> x : Space
      --> ⊢ gradSq (fun x => φ x * f x) x + potential x * (φ x * f x) ^ 2 + η / 2 * f x ^ 2 + (-1 * (φ x * lap x + φ' 0 x ^ 2 + φ' 1 x ^ 2 + u x) * f x ^ 2 + 2 * f x * (-1 * (φ x * φ' 0 x + F 0 x) * D 0 f x + -1 * (φ x * φ' 1 x + F 1 x) * D 1 f x)) ≤ U * (φ x * f x) ^ 2 + (M ^ 2 + 4 / η * B ^ 2) * gradSq f x
      have m : φ x ^ 2 ≤ M ^ 2 := sq_le_sq' (abs_le.1 (hM x)).1 (abs_le.1 (hM x)).2
      have k : ∀ j, -2 * f x * F j x * D j f x ≤ η / 4 * f x ^ 2 + 4 / η * B ^ 2 * D j f x ^ 2 :=
        fun j => by
          --> j : Fin 2  ⊢ -2 * f x * F j x * D j f x ≤ η / 4 * f x ^ 2 + 4 / η * B ^ 2 * D j f x ^ 2
          have b : F j x ^ 2 ≤ B ^ 2 := sq_le_sq' (abs_le.1 (hB j x)).1 (abs_le.1 (hB j x)).2
          calc _ ≤ -2 * f x * F j x * D j f x + (η * f x + 4 * F j x * D j f x) ^ 2 / (4 * η) :=
                le_add_of_nonneg_right (by positivity)
            _ = η / 4 * f x ^ 2 + 4 / η * F j x ^ 2 * D j f x ^ 2 := by field_simp; /-> ⊢ -(2 * f x * F j x * D j f x * η * 4) + (f x * η + F j x * D j f x * 4) ^ 2 = f x ^ 2 * η ^ 2 + F j x ^ 2 * D j f x ^ 2 * 4 ^ 2 -/ ring
            _ ≤ _ := by gcongr _ + _ * ?_ * _
      simp only [gradSq_eq, g.eq]
      --> ⊢ (φ x * D 0 f x + f x * φ' 0 x) ^ 2 + (φ x * D 1 f x + f x * φ' 1 x) ^ 2 + potential x * (φ x * f x) ^ 2 + η / 2 * f x ^ 2 + … ≤ U * (φ x * f x) ^ 2 + (M ^ 2 + 4 / η * B ^ 2) * (D 0 f x ^ 2 + D 1 f x ^ 2)
      linarith [k 0, k 1, mul_le_mul_of_nonneg_right (gap x) (sq_nonneg (f x)),
        mul_le_mul_of_nonneg_right m (sq_nonneg (D 0 f x)),
        mul_le_mul_of_nonneg_right m (sq_nonneg (D 1 f x))])
  --> this : ∫ (x : Space), gradSq (fun x => φ x * f x) x + potential x * (φ x * f x) ^ 2 + η / 2 * f x ^ 2 ≤ ∫ (x : Space), U * (φ x * f x) ^ 2 + (M ^ 2 + 4 / η * B ^ 2) * gradSq f x
  rw [integral_add (int_energy g.sm cg) i1, integral_add i2 i3] at this
  --> this : (∫ (a : Space), gradSq (fun x => φ x * f x) a + potential a * (φ a * f a) ^ 2) + ∫ (a : Space), η / 2 * f a ^ 2 ≤ (∫ (a : Space), U * (φ a * f a) ^ 2) + ∫ (a : Space), (M ^ 2 + 4 / η * B ^ 2) * gradSq f a
  simp only [integral_const_mul] at this
  --> this : … + η / 2 * ∫ (a : Space), f a ^ 2 ≤ (U * ∫ (a : Space), (φ a * f a) ^ 2) + (M ^ 2 + 4 / η * B ^ 2) * ∫ (a : Space), gradSq f a
  have lt' := mul_lt_mul_of_pos_left lt (half_pos η0)
  --> lt' : η / 2 * (2 / η * (M ^ 2 + 4 / η * B ^ 2) * ∫ (x : Space), gradSq f x) < η / 2 * ∫ (x : Space), f x ^ 2
  rw [← mul_assoc, ← mul_assoc, show η / 2 * (2 / η) = 1 by field_simp, one_mul] at lt'
  --> lt' : (M ^ 2 + 4 / η * B ^ 2) * ∫ (x : Space), gradSq f x < η / 2 * ∫ (x : Space), f x ^ 2
  linarith [cl _ g.sm cg]

section
variable {Λ : Type} [AddCommGroup Λ] [DecidableEq Λ] (κ : Fin 2 → Λ →+ ℝ)

def wave (S : Finset Λ) (c : Λ → ℝ) (x : Space) : ℝ := ∑ n ∈ S, c n * Real.cos (ph κ n x)

/-- The momentum of `n` isn't too small. -/
def Far (R : ℝ) (n : Λ) : Prop := n ≠ 0 → ∃ j, 1 ≤ R * |κ j n|

lemma abs_sum_mul {ι : Type} (s : Finset ι) (a u : ι → ℝ) (h : ∀ i, |u i| ≤ 1) :
    |∑ i ∈ s, a i * u i| ≤ ∑ i ∈ s, |a i| :=
  (abs_sum_le_sum_abs _ _).trans (sum_le_sum fun i _ => by
    --> ⊢ |a i * u i| ≤ |a i|
    rw [abs_mul]; /-> ⊢ |a i| * |u i| ≤ |a i| -/ exact mul_le_of_le_one_right (abs_nonneg _) (h i))

lemma abs_wave (S : Finset Λ) (c : Λ → ℝ) (x) : |wave κ S c x| ≤ ∑ n ∈ S, |c n| :=
  abs_sum_mul _ _ _ fun _ => Real.abs_cos_le_one _

lemma ksq_nonneg (n : Λ) : 0 ≤ ksq κ n := by unfold ksq; /-> ⊢ 0 ≤ (κ 0) n ^ 2 + (κ 1) n ^ 2 -/ positivity

lemma le_root (j) (n : Λ) : |κ j n| ≤ √(ksq κ n) := by
  apply Real.abs_le_sqrt; /-> ⊢ (κ j) n ^ 2 ≤ ksq κ n -/ fin_cases j <;> simp [ksq, sq_nonneg]

lemma Far.root {R : ℝ} {n : Λ} (h : Far κ R n) (R0 : 0 ≤ R) (n0 : n ≠ 0) : 1 ≤ R * √(ksq κ n) := by
  obtain ⟨j, hj⟩ := h n0
  --> j : Fin 2;  hj : 1 ≤ R * |(κ j) n|
  exact hj.trans (mul_le_mul_of_nonneg_left (le_root κ j n) R0)

lemma Far.pos {R : ℝ} {n : Λ} (h : Far κ R n) (R0 : 0 ≤ R) (n0 : n ≠ 0) : 0 < ksq κ n :=
  (ksq_nonneg κ n).lt_of_ne fun e => by have := h.root κ R0 n0; rw [← e] at this; /-> this : 1 ≤ R * √0  ⊢ False -/ norm_num at this

lemma Far.coef {R : ℝ} {n : Λ} (h : Far κ R n) (R0 : 0 ≤ R) (a : ℝ) (j) :
    |a / ksq κ n * κ j n| ≤ |a| * R := by
  by_cases n0 : n = 0
  --> n0 : n = 0
  · simp [n0]; /-> ⊢ 0 ≤ |a| * R -/ positivity
  --> n0 : ¬n = 0
  have p := h.pos κ R0 n0
  --> p : 0 < ksq κ n
  rw [abs_mul, abs_div, abs_of_pos p, div_mul_eq_mul_div, mul_div_assoc]
  --> ⊢ |a| * (|(κ j) n| / ksq κ n) ≤ |a| * R
  gcongr
  --> ⊢ |(κ j) n| / ksq κ n ≤ R
  rw [div_le_iff₀ p]
  --> ⊢ |(κ j) n| ≤ R * ksq κ n
  have := mul_le_mul_of_nonneg_right (h.root κ R0 n0) (Real.sqrt_nonneg (ksq κ n))
  --> this : 1 * √(ksq κ n) ≤ R * √(ksq κ n) * √(ksq κ n)
  rw [mul_assoc, Real.mul_self_sqrt p.le] at this
  --> this : 1 * √(ksq κ n) ≤ R * ksq κ n
  linarith [le_root κ j n]

/-- A sum of waves, less its mean, is a divergence. -/
lemma oscillate {ι : Type} (s : Finset ι) (a : ι → ℝ) (ν : ι → Λ) {R : ℝ} (R0 : 0 ≤ R)
    (h : ∀ i ∈ s, Far κ R (ν i)) :
    Dvg (fun j x => ∑ i ∈ s, a i / ksq κ (ν i) * κ j (ν i) * Real.sin (ph κ (ν i) x))
      (fun x => ∑ i ∈ s, a i * Real.cos (ph κ (ν i) x) - ∑ i ∈ s, if ν i = 0 then a i else 0) := by
  refine (dvg_sin κ s (fun i => a i / ksq κ (ν i)) ν).congr fun x => ?_
  --> x : Space  ⊢ ∑ i ∈ s, a i / ksq κ (ν i) * ksq κ (ν i) * Real.cos (ph κ (ν i) x) = …
  rw [← sum_sub_distrib]
  --> ⊢ … = ∑ x_1 ∈ s, (a x_1 * Real.cos (ph κ (ν x_1) x) - if ν x_1 = 0 then a x_1 else 0)
  refine sum_congr rfl fun i hi => ?_
  --> i : ι;  hi : i ∈ s  ⊢ … = a i * Real.cos (ph κ (ν i) x) - if ν i = 0 then a i else 0
  split_ifs with n0
  --> n0 : ν i = 0
  --> ⊢ a i / ksq κ (ν i) * ksq κ (ν i) * Real.cos (ph κ (ν i) x) = a i * Real.cos (ph κ (ν i) x) - a i
  · simp [n0, ksq, ph]
  --> n0 : ¬ν i = 0
  --> ⊢ a i / ksq κ (ν i) * ksq κ (ν i) * Real.cos (ph κ (ν i) x) = a i * Real.cos (ph κ (ν i) x) - 0
  · rw [div_mul_cancel₀ _ ((h i hi).pos κ R0 n0).ne', sub_zero]

/-- Well separated momenta can't crowd the origin. -/
lemma crowd {R : ℝ} (R0 : 0 ≤ R) (T : Finset Λ) (h0 : ∀ n ∈ T, Far κ R n)
    (h : ∀ n ∈ T, ∀ m ∈ T, Far κ R (n - m)) :
    ∑ n ∈ T, (ksq κ n)⁻¹ ≤ 9 * R ^ 2 * (harmonic T.card : ℝ) := by
  induction T using Finset.induction_on_max_value (ksq κ) with
  --> h0 : ∀ n ∈ ∅, Far κ R n;  h : ∀ n ∈ ∅, ∀ m ∈ ∅, Far κ R (n - m)
  --> ⊢ ∑ n ∈ ∅, (ksq κ n)⁻¹ ≤ 9 * R ^ 2 * ↑(harmonic #∅)
  | empty => simp
  | insert a s ha mx ih =>
    --> a : Λ;  s : Finset Λ;  ha : a ∉ s;  mx : ∀ x ∈ s, ksq κ x ≤ ksq κ a
    --> ih : (∀ n ∈ s, Far κ R n) → (∀ n ∈ s, ∀ m ∈ s, Far κ R (n - m)) → ∑ n ∈ s, (ksq κ n)⁻¹ ≤ 9 * R ^ 2 * ↑(harmonic #s)
    --> h0 : ∀ n ∈ insert a s, Far κ R n;  h : ∀ n ∈ insert a s, ∀ m ∈ insert a s, Far κ R (n - m)
    --> ⊢ ∑ n ∈ insert a s, (ksq κ n)⁻¹ ≤ 9 * R ^ 2 * ↑(harmonic #(insert a s))
    have ih := ih (fun n hn => h0 n (mem_insert_of_mem hn))
      (fun n hn m hm => h n (mem_insert_of_mem hn) m (mem_insert_of_mem hm))
    --> ih : ∑ n ∈ s, (ksq κ n)⁻¹ ≤ 9 * R ^ 2 * ↑(harmonic #s)
    rw [sum_insert ha, card_insert_of_notMem ha, harmonic_succ]
    --> ⊢ (ksq κ a)⁻¹ + ∑ x ∈ s, (ksq κ x)⁻¹ ≤ 9 * R ^ 2 * ↑(harmonic #s + (↑(#s + 1))⁻¹)
    push_cast
    --> ⊢ (ksq κ a)⁻¹ + ∑ x ∈ s, (ksq κ x)⁻¹ ≤ 9 * R ^ 2 * (↑(harmonic #s) + (↑(#s) + 1)⁻¹)
    suffices (ksq κ a)⁻¹ ≤ 9 * R ^ 2 * ((s.card : ℝ) + 1)⁻¹ by linarith
    by_cases a0 : a = 0
    --> a0 : a = 0
    · simp [a0, ksq]; /-> ⊢ 0 ≤ 9 * R ^ 2 * (↑(#s) + 1)⁻¹ -/ positivity
    --> a0 : ¬a = 0
    have p := (h0 a (mem_insert_self _ _)).pos κ R0 a0
    --> p : 0 < ksq κ a
    have r := (h0 a (mem_insert_self _ _)).root κ R0 a0
    --> r : 1 ≤ R * √(ksq κ a)
    have sq := Real.sq_sqrt p.le
    --> sq : √(ksq κ a) ^ 2 = ksq κ a
    have bd : ∀ n ∈ insert a s, ∀ j, |κ j n| ≤ √(ksq κ a) := fun n hn j =>
      (le_root κ j n).trans (Real.sqrt_le_sqrt (by
        --> n : Λ;  hn : n ∈ insert a s;  j : Fin 2  ⊢ ksq κ n ≤ ksq κ a
        rcases mem_insert.1 hn with rfl | hn; /-> ha : n ∉ s;  mx : ∀ x ∈ s, ksq κ x ≤ ksq κ n;  h0 : ∀ n_1 ∈ insert n s, Far κ R n_1;  h : ∀ n_1 ∈ insert n s, ∀ m ∈ insert n s, Far κ R (n_1 - m);  a0 : ¬n = 0;  p : 0 < ksq κ n;  r : 1 ≤ R * √(ksq κ n);  sq : √(ksq κ n) ^ 2 = ksq κ n;  hn : n ∈ insert n s  ⊢ ksq κ n ≤ ksq κ n -/ exacts [le_rfl, mx n hn]))
    generalize √(ksq κ a) = ρ at r sq bd
    --> ρ : ℝ;  r : 1 ≤ R * ρ;  sq : ρ ^ 2 = ksq κ a;  bd : ∀ n ∈ insert a s, ∀ (j : Fin 2), |(κ j) n| ≤ ρ
    have card := card_le_card_of_injOn (s := insert a s)
      (t := Fintype.piFinset fun _ : Fin 2 => range (⌊2 * (R * ρ)⌋₊ + 1))
      (fun n j => ⌊R * (κ j n + ρ)⌋₊)
      (fun n hn => by
        --> n : Λ;  hn : n ∈ ↑(insert a s)
        --> ⊢ (fun n j => ⌊R * ((κ j) n + ρ)⌋₊) n ∈ ↑(Fintype.piFinset fun x => range (⌊2 * (R * ρ)⌋₊ + 1))
        simp only [mem_coe, Fintype.mem_piFinset, mem_range, Nat.lt_succ_iff]
        --> ⊢ ∀ (a : Fin 2), ⌊R * ((κ a) n + ρ)⌋₊ ≤ ⌊2 * (R * ρ)⌋₊
        exact fun j => Nat.floor_mono (by nlinarith [abs_le.1 (bd n hn j)]))
      (fun n hn m hm e => by
        --> n : Λ;  hn : n ∈ ↑(insert a s);  m : Λ;  hm : m ∈ ↑(insert a s)
        --> e : (fun n j => ⌊R * ((κ j) n + ρ)⌋₊) n = (fun n j => ⌊R * ((κ j) n + ρ)⌋₊) m  ⊢ n = m
        by_contra ne
        --> ne : ¬n = m  ⊢ False
        obtain ⟨j, hj⟩ := h n hn m hm (sub_ne_zero.2 ne)
        --> j : Fin 2;  hj : 1 ≤ R * |(κ j) (n - m)|
        have e : ⌊R * (κ j n + ρ)⌋₊ = ⌊R * (κ j m + ρ)⌋₊ := congrFun e j
        have a1 := Nat.floor_le (mul_nonneg R0 (by linarith [abs_le.1 (bd n hn j)] : 0 ≤ κ j n + ρ))
        --> a1 : ↑⌊R * ((κ j) n + ρ)⌋₊ ≤ R * ((κ j) n + ρ)
        have a2 := Nat.floor_le (mul_nonneg R0 (by linarith [abs_le.1 (bd m hm j)] : 0 ≤ κ j m + ρ))
        --> a2 : ↑⌊R * ((κ j) m + ρ)⌋₊ ≤ R * ((κ j) m + ρ)
        have a3 := Nat.lt_floor_add_one (R * (κ j n + ρ))
        --> a3 : R * ((κ j) n + ρ) < ↑⌊R * ((κ j) n + ρ)⌋₊ + 1
        have a4 := Nat.lt_floor_add_one (R * (κ j m + ρ))
        --> a4 : R * ((κ j) m + ρ) < ↑⌊R * ((κ j) m + ρ)⌋₊ + 1
        rw [e] at a1 a3
        --> a1 : ↑⌊R * ((κ j) m + ρ)⌋₊ ≤ R * ((κ j) n + ρ);  a3 : R * ((κ j) n + ρ) < ↑⌊R * ((κ j) m + ρ)⌋₊ + 1
        rw [map_sub] at hj
        --> hj : 1 ≤ R * |(κ j) n - (κ j) m|
        rcases abs_cases (κ j n - κ j m) with ⟨t, -⟩ | ⟨t, -⟩ <;> rw [t] at hj <;> linarith)
    --> card : #(insert a s) ≤ #(Fintype.piFinset fun x => range (⌊2 * (R * ρ)⌋₊ + 1))
    rw [card_insert_of_notMem ha, Fintype.card_piFinset_const, card_range] at card
    --> card : #s + 1 ≤ (⌊2 * (R * ρ)⌋₊ + 1) ^ 2
    have : (s.card : ℝ) + 1 ≤ (3 * (R * ρ)) ^ 2 :=
      calc _ ≤ ((⌊2 * (R * ρ)⌋₊ : ℝ) + 1) ^ 2 := by exact_mod_cast card
        _ ≤ _ := by gcongr; /-> ⊢ ↑⌊2 * (R * ρ)⌋₊ + 1 ≤ 3 * (R * ρ) -/ linarith [Nat.floor_le (by linarith : 0 ≤ 2 * (R * ρ))]
    rw [← div_eq_mul_inv, inv_eq_one_div, div_le_div_iff₀ p (by positivity), ← sq]
    --> ⊢ 1 * (↑(#s) + 1) ≤ 9 * R ^ 2 * ρ ^ 2
    linarith

lemma triangle (a b c d : ℝ) :
    |√(a ^ 2 + b ^ 2) - √(c ^ 2 + d ^ 2)| ≤ √((a - c) ^ 2 + (b - d) ^ 2) := by
  simpa [Complex.norm_eq_sqrt_sq_add_sq] using abs_norm_sub_norm_le (⟨a, b⟩ : ℂ) ⟨c, d⟩

def speed (n : Λ) : ℝ := √(ksq κ n)

/-- A fast residual times a slow coefficient has no small divisor. -/
lemma split_cost {S : Finset Λ} {r : Λ → ℝ} {R N ε δ k F W : ℝ} (R0 : 0 ≤ R) (hN : S.card ≤ N)
    (far : ∀ n ∈ S, ∀ m ∈ S, Far κ R (n - m)) (hε : ∀ n, |r n| ≤ ε) (hW : ε ^ 2 ≤ W * δ ^ 2)
    (W0 : 0 ≤ W) (fast : ∀ n, δ < |r n| → k < speed κ n)
    (hF : ∑ n ∈ S, (if δ < |r n| then (r n / (speed κ n - k)) ^ 2 else 0) ≤ F) {m : Λ} (hm : m ∈ S) :
    ∑ n ∈ S, r n ^ 2 / ksq κ (n - m) ≤
      (if speed κ m ≤ k then 1 else W) * (F + δ ^ 2 * (9 * R ^ 2 * (1 + Real.log N))) := by
  have C : ∑ n ∈ S, (ksq κ (n - m))⁻¹ ≤ 9 * R ^ 2 * (1 + Real.log N) := by
    have := crowd κ R0 (S.map (Equiv.subRight m).toEmbedding)
      (forall_mem_map.2 fun n hn => far n hn m hm)
      (forall_mem_map.2 fun n hn => forall_mem_map.2 fun l hl => by simpa using far n hn l hl)
    --> this : ∑ n ∈ map (Equiv.subRight m).toEmbedding S, (ksq κ n)⁻¹ ≤ 9 * R ^ 2 * ↑(harmonic #(map (Equiv.subRight m).toEmbedding S))
    rw [sum_map, card_map] at this
    --> this : ∑ x ∈ S, (ksq κ ((Equiv.subRight m).toEmbedding x))⁻¹ ≤ 9 * R ^ 2 * ↑(harmonic #S)
    refine this.trans ?_
    --> ⊢ 9 * R ^ 2 * ↑(harmonic #S) ≤ 9 * R ^ 2 * (1 + Real.log N)
    have : (0 : ℝ) < S.card := by exact_mod_cast card_pos.2 ⟨m, hm⟩
    gcongr
    --> ⊢ ↑(harmonic #S) ≤ 1 + Real.log N
    linarith [harmonic_le_one_add_log S.card, Real.log_le_log this hN]
  generalize 9 * R ^ 2 * (1 + Real.log N) = X at C
  --> X : ℝ;  C : ∑ n ∈ S, (ksq κ (n - m))⁻¹ ≤ X
  --> ⊢ ∑ n ∈ S, r n ^ 2 / ksq κ (n - m) ≤ (if speed κ m ≤ k then 1 else W) * (F + δ ^ 2 * X)
  have k0 := fun n => inv_nonneg.2 (ksq_nonneg κ n)
  --> k0 : ∀ (n : Λ), 0 ≤ (ksq κ n)⁻¹
  have small : ∀ n t, |r n| ≤ t → r n ^ 2 / ksq κ (n - m) ≤ t ^ 2 * (ksq κ (n - m))⁻¹ := fun n t h =>
    mul_le_mul_of_nonneg_right (sq_le_sq' (abs_le.1 h).1 (abs_le.1 h).2) (k0 _)
  split_ifs with slow
  --> slow : speed κ m ≤ k  ⊢ ∑ n ∈ S, r n ^ 2 / ksq κ (n - m) ≤ 1 * (F + δ ^ 2 * X)
  · rw [one_mul]
    --> ⊢ ∑ n ∈ S, r n ^ 2 / ksq κ (n - m) ≤ F + δ ^ 2 * X
    refine le_trans ?_ (add_le_add hF (mul_le_mul_of_nonneg_left C (sq_nonneg δ)))
    --> ⊢ ∑ n ∈ S, r n ^ 2 / ksq κ (n - m) ≤ (∑ n ∈ S, if δ < |r n| then (r n / (speed κ n - k)) ^ 2 else 0) + δ ^ 2 * ∑ n ∈ S, (ksq κ (n - m))⁻¹
    rw [mul_sum, ← sum_add_distrib]
    --> ⊢ ∑ n ∈ S, r n ^ 2 / ksq κ (n - m) ≤ ∑ x ∈ S, ((if δ < |r x| then (r x / (speed κ x - k)) ^ 2 else 0) + δ ^ 2 * (ksq κ (x - m))⁻¹)
    refine sum_le_sum fun n _ => ?_
    --> n : Λ;  x✝ : n ∈ S
    --> ⊢ r n ^ 2 / ksq κ (n - m) ≤ (if δ < |r n| then (r n / (speed κ n - k)) ^ 2 else 0) + δ ^ 2 * (ksq κ (n - m))⁻¹
    split_ifs with big
    --> big : δ < |r n|  ⊢ r n ^ 2 / ksq κ (n - m) ≤ (r n / (speed κ n - k)) ^ 2 + δ ^ 2 * (ksq κ (n - m))⁻¹
    · refine le_add_of_le_of_nonneg ?_ (mul_nonneg (sq_nonneg _) (k0 _))
      --> ⊢ r n ^ 2 / ksq κ (n - m) ≤ (r n / (speed κ n - k)) ^ 2
      have p := sub_pos.2 (fast n big)
      --> p : 0 < speed κ n - k
      have t : |speed κ n - speed κ m| ≤ √(ksq κ (n - m)) := by
        simpa only [speed, ksq, map_sub] using triangle _ _ _ _
      rw [div_pow, ← Real.sq_sqrt (ksq_nonneg κ (n - m))]
      --> ⊢ r n ^ 2 / √(ksq κ (n - m)) ^ 2 ≤ r n ^ 2 / (speed κ n - k) ^ 2
      gcongr _ / ?_ ^ 2
      --> ⊢ speed κ n - k ≤ √(ksq κ (n - m))
      linarith [(abs_le.1 t).2]
    --> big : ¬δ < |r n|  ⊢ r n ^ 2 / ksq κ (n - m) ≤ 0 + δ ^ 2 * (ksq κ (n - m))⁻¹
    · rw [zero_add]; /-> ⊢ r n ^ 2 / ksq κ (n - m) ≤ δ ^ 2 * (ksq κ (n - m))⁻¹ -/ exact small n δ (not_lt.1 big)
  --> slow : ¬speed κ m ≤ k  ⊢ ∑ n ∈ S, r n ^ 2 / ksq κ (n - m) ≤ W * (F + δ ^ 2 * X)
  · have F0 : 0 ≤ F := le_trans (by positivity) hF
    refine (sum_le_sum fun n _ => small n ε (hε n)).trans ?_
    --> ⊢ ∑ i ∈ S, ε ^ 2 * (ksq κ (i - m))⁻¹ ≤ W * (F + δ ^ 2 * X)
    rw [← mul_sum]
    --> ⊢ ε ^ 2 * ∑ i ∈ S, (ksq κ (i - m))⁻¹ ≤ W * (F + δ ^ 2 * X)
    linarith [mul_le_mul hW C (sum_nonneg fun n _ => k0 _) (by positivity), mul_nonneg W0 F0]

lemma product (S : Finset Λ) (a b : Λ → ℝ) (x) :
    ∑ p ∈ S ×ˢ S, a p.1 * b p.2 * Real.cos (ph κ (p.2 - p.1) x) = wave κ S a x * wave κ S b x +
      (∑ n ∈ S, a n * Real.sin (ph κ n x)) * ∑ n ∈ S, b n * Real.sin (ph κ n x) := by
  simp only [wave, sum_mul_sum, sum_product, ← sum_add_distrib, ph_sub, Real.cos_sub]
  --> ⊢ ∑ x_1 ∈ S, ∑ x_2 ∈ S, a x_1 * b x_2 * (Real.cos (ph κ x_2 x) * Real.cos (ph κ x_1 x) + Real.sin (ph κ x_2 x) * Real.sin (ph κ x_1 x)) = ∑ x_1 ∈ S, ∑ x_2 ∈ S, (a x_1 * Real.cos (ph κ x_1 x) * (b x_2 * Real.cos (ph κ x_2 x)) + a x_1 * Real.sin (ph κ x_1 x) * (b x_2 * Real.sin (ph κ x_2 x)))
  exact sum_congr rfl fun _ _ => sum_congr rfl fun _ _ => by ring

/-- Up to a very small divergence, the square of a sum of waves is at most its mean. -/
lemma square_mean {R B : ℝ} (R0 : 0 ≤ R) (T : Finset Λ) (h : ∀ n ∈ T, ∀ m ∈ T, Far κ R (n - m))
    (f : Λ → ℝ) (hB : ∑ n ∈ T, |f n| ≤ B) : ∃ G u, Dvg G u ∧ (∀ j x, |G j x| ≤ B ^ 2 * R) ∧
      ∀ x, (∑ n ∈ T, f n * Real.sin (ph κ n x)) ^ 2 ≤ u x + ∑ n ∈ T, f n ^ 2 := by
  have far : ∀ p ∈ T ×ˢ T, Far κ R (p.2 - p.1) := fun p hp =>
    h _ (mem_product.1 hp).2 _ (mem_product.1 hp).1
  refine ⟨_, _, oscillate κ (T ×ˢ T) (fun p => f p.1 * f p.2) (fun p => p.2 - p.1) R0 far,
    fun j x => ?_, fun x => ?_⟩
  --> j : Fin 2;  x : Space
  --> ⊢ |∑ i ∈ T ×ˢ T, f i.1 * f i.2 / ksq κ (i.2 - i.1) * (κ j) (i.2 - i.1) * Real.sin (ph κ (i.2 - i.1) x)| ≤ B ^ 2 * R
  · refine (abs_sum_mul _ _ _ fun _ => Real.abs_sin_le_one _).trans <|
      (sum_le_sum fun p hp => (far p hp).coef κ R0 _ j).trans ?_
    --> ⊢ ∑ i ∈ T ×ˢ T, |f i.1 * f i.2| * R ≤ B ^ 2 * R
    rw [← sum_mul, sum_product]
    --> ⊢ (∑ x ∈ T, ∑ y ∈ T, |f (x, y).1 * f (x, y).2|) * R ≤ B ^ 2 * R
    simp only [abs_mul]
    --> ⊢ (∑ x ∈ T, ∑ x_1 ∈ T, |f x| * |f x_1|) * R ≤ B ^ 2 * R
    rw [← sum_mul_sum, ← sq]
    --> ⊢ (∑ i ∈ T, |f i|) ^ 2 * R ≤ B ^ 2 * R
    gcongr
  --> x : Space
  --> ⊢ … ≤ (∑ i ∈ T ×ˢ T, f i.1 * f i.2 * Real.cos (ph κ (i.2 - i.1) x) - ∑ i ∈ T ×ˢ T, if i.2 - i.1 = 0 then f i.1 * f i.2 else 0) + ∑ n ∈ T, f n ^ 2
  · have : ∑ p ∈ T ×ˢ T, (if p.2 - p.1 = 0 then f p.1 * f p.2 else 0) = ∑ n ∈ T, f n ^ 2 := by
      simp [sum_product, sub_eq_zero, sq]
    simp only [product, this]
    --> ⊢ … ≤ wave κ T f x * wave κ T f x + (∑ n ∈ T, f n * Real.sin (ph κ n x)) * ∑ n ∈ T, f n * Real.sin (ph κ n x) - ∑ n ∈ T, f n ^ 2 + ∑ n ∈ T, f n ^ 2
    linarith [sq_nonneg (wave κ T f x)]

lemma sines {S : Finset Λ} {c : Λ → ℝ} (even : ∀ n, c (-n) = c n) (supp : ∀ n, c n ≠ 0 → n ∈ S)
    (x) : ∑ n ∈ S, c n * Real.sin (ph κ n x) = 0 := by
  have a : ∑' n, c n * Real.sin (ph κ n x) = ∑ n ∈ S, c n * Real.sin (ph κ n x) :=
    tsum_eq_sum fun n hn => by simp [not_not.1 (mt (supp n) hn)]
  have b := (Equiv.neg Λ).tsum_eq fun n => c n * Real.sin (ph κ n x)
  --> b : ∑' (c_1 : Λ), c ((Equiv.neg Λ) c_1) * Real.sin (ph κ ((Equiv.neg Λ) c_1) x) = ∑' (b : Λ), c b * Real.sin (ph κ b x)
  simp only [Equiv.neg_apply, even, ph_neg, Real.sin_neg, mul_neg, tsum_neg] at b
  --> b : -∑' (b : Λ), c b * Real.sin (ph κ b x) = ∑' (b : Λ), c b * Real.sin (ph κ b x)
  linarith

lemma wave_shift {S T : Finset Λ} {c : Λ → ℝ} (even : ∀ n, c (-n) = c n)
    (supp : ∀ n, c n ≠ 0 → n ∈ S) (m : Λ) (hT : ∀ n, c (n + m) ≠ 0 → n ∈ T) (x) :
    ∑ n ∈ T, c (n + m) * Real.cos (ph κ n x) = Real.cos (ph κ m x) * wave κ S c x := by
  have a : ∑' n, c (n + m) * Real.cos (ph κ n x) = ∑ n ∈ T, c (n + m) * Real.cos (ph κ n x) :=
    tsum_eq_sum fun n hn => by simp [not_not.1 (mt (hT n) hn)]
  rw [← a, ← (Equiv.subRight m).tsum_eq,
    tsum_eq_sum (s := S) fun n hn => by simp [not_not.1 (mt (supp n) hn)]]
  --> ⊢ ∑ b ∈ S, c ((Equiv.subRight m) b + m) * Real.cos (ph κ ((Equiv.subRight m) b) x) = Real.cos (ph κ m x) * wave κ S c x
  simp only [Equiv.subRight_apply, sub_add_cancel, ph_sub, Real.cos_sub, mul_add, sum_add_distrib,
    ← mul_assoc, ← sum_mul, sines κ even supp, wave]
  --> ⊢ (∑ i ∈ S, c i * Real.cos (ph κ i x)) * Real.cos (ph κ m x) + 0 * Real.sin (ph κ m x) = Real.cos (ph κ m x) * ∑ n ∈ S, c n * Real.cos (ph κ n x)
  ring

/-- A function with an approximate reciprocal stays away from zero. -/
lemma away {S T : Finset Λ} {c : Λ → ℝ} (even : ∀ n, c (-n) = c n) (supp : ∀ n, c n ≠ 0 → n ∈ S)
    (s : Finset ℕ) (w : ℕ → ℝ) (m : ℕ → Λ) (hT : ∀ i ∈ s, ∀ n, c (n + m i) ≠ 0 → n ∈ T) (h0 : 0 ∈ T)
    (one : ℝ) (x) :
    one - ∑ n ∈ T, |∑ i ∈ s, w i * c (n + m i) - if n = 0 then one else 0|
      ≤ |wave κ S c x| * ∑ i ∈ s, |w i| := by
  have a := abs_wave κ T (fun n => ∑ i ∈ s, w i * c (n + m i) - if n = 0 then one else 0) x
  --> a : |wave κ T (fun n => ∑ i ∈ s, w i * c (n + m i) - if n = 0 then one else 0) x| ≤ ∑ n ∈ T, |∑ i ∈ s, w i * c (n + m i) - if n = 0 then one else 0|
  have e : wave κ T (fun n => ∑ i ∈ s, w i * c (n + m i) - if n = 0 then one else 0) x
      = wave κ S c x * ∑ i ∈ s, w i * Real.cos (ph κ (m i) x) - one := by
    rw [wave]
    --> ⊢ ∑ n ∈ T, (∑ i ∈ s, w i * c (n + m i) - if n = 0 then one else 0) * Real.cos (ph κ n x) = …
    simp only [sub_mul, sum_sub_distrib, ite_mul, zero_mul, sum_ite_eq', h0, if_true, ph_zero,
      Real.cos_zero, mul_one, sum_mul]
    --> ⊢ ∑ x_1 ∈ T, ∑ i ∈ s, w i * c (x_1 + m i) * Real.cos (ph κ x_1 x) - one = …
    rw [sum_comm, mul_sum]
    --> ⊢ ∑ y ∈ s, ∑ x_1 ∈ T, w y * c (x_1 + m y) * Real.cos (ph κ x_1 x) - one = ∑ i ∈ s, wave κ S c x * (w i * Real.cos (ph κ (m i) x)) - one
    congr 1
    --> ⊢ ∑ y ∈ s, ∑ x_1 ∈ T, w y * c (x_1 + m y) * Real.cos (ph κ x_1 x) = ∑ i ∈ s, wave κ S c x * (w i * Real.cos (ph κ (m i) x))
    refine sum_congr rfl fun i hi => ?_
    --> i : ℕ;  hi : i ∈ s
    --> ⊢ ∑ x_1 ∈ T, w i * c (x_1 + m i) * Real.cos (ph κ x_1 x) = wave κ S c x * (w i * Real.cos (ph κ (m i) x))
    simp only [mul_assoc, ← mul_sum, wave_shift κ even supp (m i) (hT i hi)]; /-> ⊢ w i * (Real.cos (ph κ (m i) x) * wave κ S c x) = wave κ S c x * (w i * Real.cos (ph κ (m i) x)) -/ ring
  have b := mul_le_mul_of_nonneg_left (abs_sum_mul s w _ fun i => Real.abs_cos_le_one (ph κ (m i) x))
    (abs_nonneg (wave κ S c x))
  --> b : |wave κ S c x| * |∑ i ∈ s, w i * Real.cos (ph κ (m i) x)| ≤ |wave κ S c x| * ∑ i ∈ s, |w i|
  rw [← abs_mul] at b
  --> b : |wave κ S c x * ∑ i ∈ s, w i * Real.cos (ph κ (m i) x)| ≤ |wave κ S c x| * ∑ i ∈ s, |w i|
  rw [e] at a
  --> a : |wave κ S c x * ∑ i ∈ s, w i * Real.cos (ph κ (m i) x) - one| ≤ …
  linarith [(abs_le.1 a).1, (abs_le.1 b).2]

/-- `(H - E) c`, in momentum space. -/
def resid (e : ℕ → Λ) (E : ℝ) (c : Λ → ℝ) (n : Λ) : ℝ :=
  (ksq κ n + depth / 2 * waves - E) * c n -
    depth / 4 * ∑ j ∈ range waves, (c (n + e j) + c (n + -e j))

lemma wave_resid {e : ℕ → Λ} (he : Lasers κ e) {S : Finset Λ} {c : Λ → ℝ}
    (even : ∀ n, c (-n) = c n) (supp : ∀ n, c n ≠ 0 → n ∈ S)
    (near : ∀ j < waves, ∀ n, c (n + e j) ≠ 0 ∨ c (n + -e j) ≠ 0 → n ∈ S) (E : ℝ) (x) :
    wave κ S (resid κ e E c) x = (potential x - E) * wave κ S c x -
      ∑ n ∈ S, -c n * ksq κ n * Real.cos (ph κ n x) := by
  have : ∑ n ∈ S, (∑ j ∈ range waves, (c (n + e j) + c (n + -e j))) * Real.cos (ph κ n x)
      = (∑ j ∈ range waves, Real.cos (ph κ (e j) x)) * (2 * wave κ S c x) := by
    simp only [sum_mul]
    --> ⊢ ∑ x_1 ∈ S, ∑ i ∈ range waves, (c (x_1 + e i) + c (x_1 + -e i)) * Real.cos (ph κ x_1 x) = ∑ i ∈ range waves, Real.cos (ph κ (e i) x) * (2 * wave κ S c x)
    rw [sum_comm]
    --> ⊢ ∑ y ∈ range waves, ∑ x_1 ∈ S, (c (x_1 + e y) + c (x_1 + -e y)) * Real.cos (ph κ x_1 x) = …
    refine sum_congr rfl fun j hj => ?_
    --> j : ℕ;  hj : j ∈ range waves
    --> ⊢ ∑ x_1 ∈ S, (c (x_1 + e j) + c (x_1 + -e j)) * Real.cos (ph κ x_1 x) = Real.cos (ph κ (e j) x) * (2 * wave κ S c x)
    simp only [add_mul, sum_add_distrib]
    --> ⊢ ∑ x_1 ∈ S, c (x_1 + e j) * Real.cos (ph κ x_1 x) + ∑ x_1 ∈ S, c (x_1 + -e j) * Real.cos (ph κ x_1 x) = …
    rw [wave_shift κ even supp _ fun n h => near j (mem_range.1 hj) n (.inl h),
      wave_shift κ even supp _ fun n h => near j (mem_range.1 hj) n (.inr h), ph_neg, Real.cos_neg]
    --> ⊢ Real.cos (ph κ (e j) x) * wave κ S c x + Real.cos (ph κ (e j) x) * wave κ S c x = …
    ring
  have split : wave κ S (resid κ e E c) x = (depth / 2 * waves - E) * wave κ S c x -
      depth / 4 * ∑ n ∈ S, (∑ j ∈ range waves, (c (n + e j) + c (n + -e j))) * Real.cos (ph κ n x) -
      ∑ n ∈ S, -c n * ksq κ n * Real.cos (ph κ n x) := by
    rw [wave, wave, mul_sum, mul_sum, ← sum_sub_distrib, ← sum_sub_distrib]
    --> ⊢ ∑ n ∈ S, resid κ e E c n * Real.cos (ph κ n x) = ∑ x_1 ∈ S, ((depth / 2 * ↑waves - E) * (c x_1 * Real.cos (ph κ x_1 x)) - depth / 4 * ((∑ j ∈ range waves, (c (x_1 + e j) + c (x_1 + -e j))) * Real.cos (ph κ x_1 x)) - -c x_1 * ksq κ x_1 * Real.cos (ph κ x_1 x))
    exact sum_congr rfl fun n _ => by rw [resid]; /-> n : Λ;  x✝ : n ∈ S  ⊢ ((ksq κ n + depth / 2 * ↑waves - E) * c n - depth / 4 * ∑ j ∈ range waves, (c (n + e j) + c (n + -e j))) * Real.cos (ph κ n x) = (depth / 2 * ↑waves - E) * (c n * Real.cos (ph κ n x)) - depth / 4 * ((∑ j ∈ range waves, (c (n + e j) + c (n + -e j))) * Real.cos (ph κ n x)) - -c n * ksq κ n * Real.cos (ph κ n x) -/ ring
  rw [split, this, potential_eq κ he]; /-> ⊢ (depth / 2 * ↑waves - E) * wave κ S c x - depth / 4 * ((∑ j ∈ range waves, Real.cos (ph κ (e j) x)) * (2 * wave κ S c x)) - … = (depth / 2 * ↑waves - depth / 2 * ∑ j ∈ range waves, Real.cos (ph κ (e j) x) - E) * wave κ S c x - ∑ n ∈ S, -c n * ksq κ n * Real.cos (ph κ n x) -/ ring

lemma pointwise {p m q Q W f0 f1 g0 g1 u B C : ℝ} (m0 : 0 < m) (hm : m ≤ |p|) (hq : |q| ≤ Q)
    (W0 : 0 ≤ W) (hW : f0 ^ 2 + f1 ^ 2 ≤ u + W) (a0 : |f0| ≤ B) (a1 : |f1| ≤ B) (b0 : |g0| ≤ C)
    (b1 : |g1| ≤ C) :
    (-q - (m ^ 2)⁻¹ * u) / p ^ 2 + ((f0 + g0) ^ 2 + (f1 + g1) ^ 2) / p ^ 4
      ≤ Q / m ^ 2 + (W + 4 * B * C + 2 * C ^ 2) / m ^ 4 := by
  have B0 := (abs_nonneg _).trans a0
  --> B0 : 0 ≤ B
  have C0 := (abs_nonneg _).trans b0
  --> C0 : 0 ≤ C
  have Q0 := (abs_nonneg _).trans hq
  --> Q0 : 0 ≤ Q
  have k : ∀ f g : ℝ, |f| ≤ B → |g| ≤ C → (f + g) ^ 2 ≤ f ^ 2 + 2 * B * C + C ^ 2 := fun f g a b => by
    --> f g : ℝ;  a : |f| ≤ B;  b : |g| ≤ C  ⊢ (f + g) ^ 2 ≤ f ^ 2 + 2 * B * C + C ^ 2
    have := mul_le_mul a b (abs_nonneg _) B0
    --> this : |f| * |g| ≤ B * C
    rw [← abs_mul] at this
    --> this : |f * g| ≤ B * C
    linarith [(abs_le.1 this).2, sq_le_sq' (abs_le.1 b).1 (abs_le.1 b).2]
  have pm : m ^ 2 ≤ p ^ 2 := by rw [← sq_abs p]; /-> ⊢ m ^ 2 ≤ |p| ^ 2 -/ gcongr
  have p0 : p ≠ 0 := abs_pos.1 (m0.trans_le hm)
  calc _ = (-q - (m ^ 2)⁻¹ * u + ((f0 + g0) ^ 2 + (f1 + g1) ^ 2) / p ^ 2) / p ^ 2 := by field_simp
    _ ≤ (-q - (m ^ 2)⁻¹ * u + ((f0 + g0) ^ 2 + (f1 + g1) ^ 2) / m ^ 2) / p ^ 2 := by
      gcongr (_ + _ / ?_) / _
    _ ≤ (Q - (m ^ 2)⁻¹ * u + (u + W + 4 * B * C + 2 * C ^ 2) / m ^ 2) / p ^ 2 := by
      gcongr (?_ - _ + ?_ / _) / _
      --> ⊢ -q ≤ Q
      · linarith [(abs_le.1 hq).1]
      --> ⊢ (f0 + g0) ^ 2 + (f1 + g1) ^ 2 ≤ u + W + 4 * B * C + 2 * C ^ 2
      · linarith [k _ _ a0 b0, k _ _ a1 b1]
    _ = (Q + (W + 4 * B * C + 2 * C ^ 2) / m ^ 2) / p ^ 2 := by ring
    _ ≤ (Q + (W + 4 * B * C + 2 * C ^ 2) / m ^ 2) / m ^ 2 := by gcongr _ / ?_
    _ = _ := by field_simp

/-- Both bounds, from a finite even series `c` that doesn't vanish and has a small residual. -/
theorem enclosure {e : ℕ → Λ} (he : Lasers κ e) {S T : Finset Λ} {c : Λ → ℝ}
    {E m M ε Q R N V first second L U : ℝ}
    (even : ∀ n, c (-n) = c n) (supp : ∀ n, c n ≠ 0 → n ∈ S)
    (near : ∀ j < waves, ∀ n, c (n + e j) ≠ 0 ∨ c (n + -e j) ≠ 0 → n ∈ S)
    (hT : ∀ n ∈ S, ∀ m ∈ S, n - m ∈ T) (T0 : 0 ∈ T) (hN : T.card ≤ N) (R0 : 0 ≤ R)
    (far : ∀ n ∈ T, ∀ m ∈ T, Far κ R (n - m))
    (m0 : 0 < m) (hm : ∀ x, m ≤ |wave κ S c x|) (hM : ∑ n ∈ S, |c n| ≤ M)
    (hε : ∀ n, |resid κ e E c n| ≤ ε) (hQ : |∑ n ∈ S, c n * resid κ e E c n| ≤ Q)
    (hV : ∑ m ∈ S, |c m| * ∑ n ∈ S, resid κ e E c n ^ 2 / ksq κ (n - m) ≤ V)
    (d2 : first = N * (M * ε * R)) (d3 : second = 2 * first ^ 2 * R / m ^ 2)
    (hL : L ≤ E - Q / m ^ 2 - (M * V + 4 * first * second + 2 * second ^ 2) / m ^ 4)
    (hU : E + Q / m ^ 2 < U) : Claim L ∧ ¬Claim U := by
  have res := wave_resid κ he even supp near E
  --> res : ∀ (x : Space), wave κ S (resid κ e E c) x = (potential x - E) * wave κ S c x - ∑ n ∈ S, -c n * ksq κ n * Real.cos (ph κ n x)
  generalize resid κ e E c = r at *
  --> r : Λ → ℝ;  hε : ∀ (n : Λ), |r n| ≤ ε;  hQ : |∑ n ∈ S, c n * r n| ≤ Q
  --> hV : ∑ m ∈ S, |c m| * ∑ n ∈ S, r n ^ 2 / ksq κ (n - m) ≤ V
  --> res : ∀ (x : Space), wave κ S r x = (potential x - E) * wave κ S c x - ∑ n ∈ S, -c n * ksq κ n * Real.cos (ph κ n x)
  have ε0 : 0 ≤ ε := (abs_nonneg _).trans (hε 0)
  have M0 : 0 ≤ M := le_trans (by positivity) hM
  have far0 : ∀ n ∈ T, Far κ R n := fun n hn => by simpa using far n hn 0 T0
  have grad : Grad (wave κ S c) fun j x => ∑ n ∈ S, -c n * κ j n * Real.sin (ph κ n x) :=
    (Grad.sum S fun n => (grad_ph κ n).cos.scale (c n)).congr fun _ _ =>
      sum_congr rfl fun _ _ => by ring
  have lap := dvg_sin κ S (fun n => -c n) fun n => n
  --> lap : Dvg (fun j x => ∑ i ∈ S, -c i * (κ j) i * Real.sin (ph κ i x)) fun x => ∑ i ∈ S, -c i * ksq κ i * Real.cos (ph κ i x)
  obtain ⟨g, g1, g2, g4, g3⟩ : ∃ g : Λ → ℝ, (∀ q, |g q| ≤ M * ε) ∧ g 0 = ∑ n ∈ S, c n * r n ∧
      (∀ q, g q ^ 2 ≤ M * ∑ m ∈ S, |c m| * ∑ n ∈ S, if n - m = q then r n ^ 2 else 0) ∧
      ∀ x, wave κ T g x = wave κ S c x * wave κ S r x := by
    refine ⟨fun q => ∑ p ∈ S ×ˢ S, if p.2 - p.1 = q then c p.1 * r p.2 else 0, fun q => ?_, ?_,
      fun q => ?_, fun x => ?_⟩
    --> q : Λ  ⊢ |(fun q => ∑ p ∈ S ×ˢ S, if p.2 - p.1 = q then c p.1 * r p.2 else 0) q| ≤ M * ε
    · simp only [sum_product, sub_eq_iff_eq_add, sum_ite_eq']
      --> ⊢ |∑ x ∈ S, if q + x ∈ S then c x * r (q + x) else 0| ≤ M * ε
      refine (abs_sum_le_sum_abs _ _).trans (le_trans ?_ (mul_le_mul_of_nonneg_right hM ε0))
      --> ⊢ ∑ i ∈ S, |if q + i ∈ S then c i * r (q + i) else 0| ≤ (∑ n ∈ S, |c n|) * ε
      rw [sum_mul]
      --> ⊢ ∑ i ∈ S, |if q + i ∈ S then c i * r (q + i) else 0| ≤ ∑ i ∈ S, |c i| * ε
      refine sum_le_sum fun n _ => ?_
      --> n : Λ;  x✝ : n ∈ S  ⊢ |if q + n ∈ S then c n * r (q + n) else 0| ≤ |c n| * ε
      split_ifs
      --> h✝ : q + n ∈ S  ⊢ |c n * r (q + n)| ≤ |c n| * ε
      · rw [abs_mul]; gcongr; /-> ⊢ |r (q + n)| ≤ ε -/ exact hε _
      --> h✝ : q + n ∉ S  ⊢ |0| ≤ |c n| * ε
      · rw [abs_zero]; /-> ⊢ 0 ≤ |c n| * ε -/ positivity
    --> ⊢ (fun q => ∑ p ∈ S ×ˢ S, if p.2 - p.1 = q then c p.1 * r p.2 else 0) 0 = ∑ n ∈ S, c n * r n
    · simp [sum_product, sub_eq_zero]
    --> q : Λ  ⊢ (fun q => ∑ p ∈ S ×ˢ S, if p.2 - p.1 = q then c p.1 * r p.2 else 0) q ^ 2 ≤ …
    · simp only [sum_product, sub_eq_iff_eq_add, sum_ite_eq']
      --> ⊢ (∑ x ∈ S, if q + x ∈ S then c x * r (q + x) else 0) ^ 2 ≤ M * ∑ x ∈ S, |c x| * if q + x ∈ S then r (q + x) ^ 2 else 0
      refine le_trans ?_ (mul_le_mul_of_nonneg_right hM (by positivity))
      --> ⊢ … ≤ (∑ n ∈ S, |c n|) * …
      refine sum_sq_le_sum_mul_sum_of_sq_le_mul _ (fun _ _ => by positivity) (fun _ _ => by positivity)
        fun n _ => ?_
      --> n : Λ;  x✝ : n ∈ S
      --> ⊢ (if q + n ∈ S then c n * r (q + n) else 0) ^ 2 ≤ |c n| * (|c n| * if q + n ∈ S then r (q + n) ^ 2 else 0)
      rw [← mul_assoc, abs_mul_abs_self]; /-> ⊢ (if q + n ∈ S then c n * r (q + n) else 0) ^ 2 ≤ c n * c n * if q + n ∈ S then r (q + n) ^ 2 else 0 -/ split_ifs <;> linarith
    --> x : Space
    --> ⊢ wave κ T (fun q => ∑ p ∈ S ×ˢ S, if p.2 - p.1 = q then c p.1 * r p.2 else 0) x = wave κ S c x * wave κ S r x
    · have := product κ S c r x
      --> this : ∑ p ∈ S ×ˢ S, c p.1 * r p.2 * Real.cos (ph κ (p.2 - p.1) x) = wave κ S c x * wave κ S r x + (∑ n ∈ S, c n * Real.sin (ph κ n x)) * ∑ n ∈ S, r n * Real.sin (ph κ n x)
      rw [sines κ even supp, zero_mul, add_zero] at this
      --> this : ∑ p ∈ S ×ˢ S, c p.1 * r p.2 * Real.cos (ph κ (p.2 - p.1) x) = wave κ S c x * wave κ S r x
      rw [← this, wave]
      --> ⊢ ∑ n ∈ T, (∑ p ∈ S ×ˢ S, if p.2 - p.1 = n then c p.1 * r p.2 else 0) * Real.cos (ph κ n x) = ∑ p ∈ S ×ˢ S, c p.1 * r p.2 * Real.cos (ph κ (p.2 - p.1) x)
      simp only [sum_mul]
      --> ⊢ ∑ x_1 ∈ T, ∑ i ∈ S ×ˢ S, (if i.2 - i.1 = x_1 then c i.1 * r i.2 else 0) * Real.cos (ph κ x_1 x) = …
      rw [sum_comm]
      --> ⊢ ∑ y ∈ S ×ˢ S, ∑ x_1 ∈ T, (if y.2 - y.1 = x_1 then c y.1 * r y.2 else 0) * Real.cos (ph κ x_1 x) = …
      exact sum_congr rfl fun p hp => by simp [hT _ (mem_product.1 hp).2 _ (mem_product.1 hp).1]
  rw [← g2] at hQ
  --> hQ : |g 0| ≤ Q
  have hF := (oscillate κ T g (fun n => n) R0 far0).congr
    (v := fun x => wave κ S c x * ((potential x - E) * wave κ S c x -
      ∑ n ∈ S, -c n * ksq κ n * Real.cos (ph κ n x)) - g 0)
    (fun x => by rw [← res, ← g3]; /-> x : Space  ⊢ (∑ i ∈ T, g i * Real.cos (ph κ i x) - ∑ i ∈ T, if i = 0 then g i else 0) = wave κ T g x - g 0 -/ simp [wave, T0])
  --> hF : Dvg (fun j x => ∑ i ∈ T, g i / ksq κ i * (κ j) i * Real.sin (ph κ i x)) fun x => wave κ S c x * ((potential x - E) * wave κ S c x - ∑ n ∈ S, -c n * ksq κ n * Real.cos (ph κ n x)) - g 0
  have l1 : ∀ j, ∑ n ∈ T, |g n / ksq κ n * κ j n| ≤ first := fun j => by
    --> j : Fin 2  ⊢ ∑ n ∈ T, |g n / ksq κ n * (κ j) n| ≤ first
    refine (sum_le_sum fun n hn => ((far0 n hn).coef κ R0 _ j).trans
      (mul_le_mul_of_nonneg_right (g1 n) R0)).trans ?_
    --> ⊢ ∑ i ∈ T, M * ε * R ≤ first
    rw [sum_const, nsmul_eq_mul, d2]; /-> ⊢ ↑(#T) * (M * ε * R) ≤ N * (M * ε * R) -/ gcongr
  have hB := fun j x => (abs_sum_mul _ _ _ fun n => Real.abs_sin_le_one (ph κ n x)).trans (l1 j)
  --> hB : ∀ (j : Fin 2) (x : Space), |∑ i ∈ T, g i / ksq κ i * (κ j) i * Real.sin (ph κ i x)| ≤ first
  constructor
  --> ⊢ Claim L
  · choose G u hG bG sG using fun j => square_mean κ R0 T far _ (l1 j)
    --> G : Fin 2 → Fin 2 → Space → ℝ;  u : Fin 2 → Space → ℝ;  hG : ∀ (j : Fin 2), Dvg (G j) (u j)
    --> bG : ∀ (j j_1 : Fin 2) (x : Space), |G j j_1 x| ≤ first ^ 2 * R
    --> sG : ∀ (j : Fin 2) (x : Space), (∑ n ∈ T, g n / ksq κ n * (κ j) n * Real.sin (ph κ n x)) ^ 2 ≤ u j x + ∑ n ∈ T, (g n / ksq κ n * (κ j) n) ^ 2
    have l2 : ∑ n ∈ T, (g n / ksq κ n * κ 0 n) ^ 2 + ∑ n ∈ T, (g n / ksq κ n * κ 1 n) ^ 2
        ≤ M * V :=
      calc _ = ∑ n ∈ T, g n ^ 2 / ksq κ n := by
            rw [← sum_add_distrib]
            --> ⊢ ∑ x ∈ T, ((g x / ksq κ x * (κ 0) x) ^ 2 + (g x / ksq κ x * (κ 1) x) ^ 2) = ∑ n ∈ T, g n ^ 2 / ksq κ n
            refine sum_congr rfl fun n _ => ?_
            --> n : Λ;  x✝ : n ∈ T
            --> ⊢ (g n / ksq κ n * (κ 0) n) ^ 2 + (g n / ksq κ n * (κ 1) n) ^ 2 = g n ^ 2 / ksq κ n
            rw [mul_pow, mul_pow, ← mul_add, ← ksq]
            --> ⊢ (g n / ksq κ n) ^ 2 * ksq κ n = g n ^ 2 / ksq κ n
            by_cases z : ksq κ n = 0
            --> z : ksq κ n = 0
            · simp [z]
            --> z : ¬ksq κ n = 0
            · field_simp
        _ ≤ _ := sum_le_sum fun q _ => div_le_div_of_nonneg_right (g4 q) (ksq_nonneg κ q)
        _ = M * ∑ m ∈ S, |c m| * ∑ n ∈ S, r n ^ 2 / ksq κ (n - m) := by
            simp only [mul_div_assoc, sum_div]
            --> ⊢ ∑ x ∈ T, M * ∑ x_1 ∈ S, |c x_1| * ∑ i ∈ S, (if i - x_1 = x then r i ^ 2 else 0) / ksq κ x = …
            rw [← mul_sum, sum_comm]
            --> ⊢ M * ∑ y ∈ S, ∑ x ∈ T, |c y| * ∑ i ∈ S, (if i - y = x then r i ^ 2 else 0) / ksq κ x = …
            refine congrArg _ (sum_congr rfl fun m hm => ?_)
            --> m0 : 0 < m✝;  hm✝ : ∀ (x : Space), m✝ ≤ |wave κ S c x|;  d3 : second = 2 * first ^ 2 * R / m✝ ^ 2
            --> hL : L ≤ E - Q / m✝ ^ 2 - (M * V + 4 * first * second + 2 * second ^ 2) / m✝ ^ 4
            --> hU : E + Q / m✝ ^ 2 < U;  m : Λ;  hm : m ∈ S
            --> ⊢ ∑ x ∈ T, |c m| * ∑ i ∈ S, (if i - m = x then r i ^ 2 else 0) / ksq κ x = …
            rw [← mul_sum, sum_comm]
            --> ⊢ |c m| * ∑ y ∈ S, ∑ x ∈ T, (if y - m = x then r y ^ 2 else 0) / ksq κ x = …
            exact congrArg _ (sum_congr rfl fun n hn => by simp [ite_div, hT n hn m hm])
        _ ≤ _ := mul_le_mul_of_nonneg_left hV M0
    have hC : ∀ j x, |-(m ^ 2)⁻¹ * (G 0 j x + G 1 j x)| ≤ second := fun j x => by
      --> j : Fin 2;  x : Space  ⊢ |-(m ^ 2)⁻¹ * (G 0 j x + G 1 j x)| ≤ second
      rw [abs_mul, abs_neg, abs_of_pos (by positivity), d3, div_eq_inv_mul]
      --> ⊢ (m ^ 2)⁻¹ * |G 0 j x + G 1 j x| ≤ (m ^ 2)⁻¹ * (2 * first ^ 2 * R)
      gcongr _ * ?_
      --> ⊢ |G 0 j x + G 1 j x| ≤ 2 * first ^ 2 * R
      linarith [abs_add_le (G 0 j x) (G 1 j x), bG 0 j x, bG 1 j x]
    have nz := fun x => abs_pos.1 (m0.trans_le (hm x))
    --> nz : ∀ (x : Space), wave κ S c x ≠ 0
    refine lower_of grad lap nz (hF.add (((hG 0).add (hG 1)).scale (-(m ^ 2)⁻¹))) fun x => ?_
    --> x : Space  ⊢ (long)
    have := pointwise (u := u 0 x + u 1 x) m0 (hm x) hQ (le_trans (by positivity) l2)
      (by linarith [sG 0 x, sG 1 x]) (hB 0 x) (hB 1 x) (hC 0 x) (hC 1 x)
    --> this : (-g 0 - (m ^ 2)⁻¹ * (u 0 x + u 1 x)) / wave κ S c x ^ 2 + ((∑ i ∈ T, g i / ksq κ i * (κ 0) i * Real.sin (ph κ i x) + -(m ^ 2)⁻¹ * (G 0 0 x + G 1 0 x)) ^ 2 + (∑ i ∈ T, g i / ksq κ i * (κ 1) i * Real.sin (ph κ i x) + -(m ^ 2)⁻¹ * (G 0 1 x + G 1 1 x)) ^ 2) / wave κ S c x ^ 4 ≤ Q / m ^ 2 + (M * V + 4 * first * second + 2 * second ^ 2) / m ^ 4
    --> ⊢ (long)
    have e : ∀ p l v q w : ℝ, p ≠ 0 →
        l / p + (p * (v * p - l) - q + -(m ^ 2)⁻¹ * w) / p ^ 2 = v + (-q - (m ^ 2)⁻¹ * w) / p ^ 2 :=
      fun p l v q w hp => by field_simp; /-> p l v q w : ℝ;  hp : p ≠ 0  ⊢ l * p * m ^ 2 + ((p * (p * v - l) - q) * m ^ 2 + -w) = p ^ 2 * v * m ^ 2 + (-(q * m ^ 2) - w) -/ ring
    rw [e _ _ _ _ _ (nz x)]
    --> ⊢ potential x - E + (-g 0 - (m ^ 2)⁻¹ * (u 0 x + u 1 x)) / wave κ S c x ^ 2 + ((∑ i ∈ T, g i / ksq κ i * (κ 0) i * Real.sin (ph κ i x) + -(m ^ 2)⁻¹ * (G 0 0 x + G 1 0 x)) ^ 2 + (∑ i ∈ T, g i / ksq κ i * (κ 1) i * Real.sin (ph κ i x) + -(m ^ 2)⁻¹ * (G 0 1 x + G 1 1 x)) ^ 2) / wave κ S c x ^ 4 ≤ potential x - L
    linarith
  --> ⊢ ¬Claim U
  · have Q0 := (abs_nonneg _).trans hQ
    --> Q0 : 0 ≤ Q
    have lt : Q < (U - E) * m ^ 2 := (div_lt_iff₀ (by positivity)).1 (by linarith)
    refine upper_of grad lap hF (fun x => (abs_wave κ S c x).trans hM) hB (sub_pos.2 lt) fun x => ?_
    --> x : Space
    --> ⊢ wave κ S c x * ((potential x - U) * wave κ S c x - ∑ i ∈ S, -c i * ksq κ i * Real.cos (ph κ i x)) + ((U - E) * m ^ 2 - Q) ≤ wave κ S c x * ((potential x - E) * wave κ S c x - ∑ n ∈ S, -c n * ksq κ n * Real.cos (ph κ n x)) - g 0
    have pm : m ^ 2 ≤ wave κ S c x ^ 2 := by rw [← sq_abs (wave κ S c x)]; gcongr; /-> ⊢ m ≤ |wave κ S c x| -/ exact hm x
    have : 0 ≤ Q / m ^ 2 := by positivity
    linarith [mul_le_mul_of_nonneg_left pm (by linarith : 0 ≤ U - E), (abs_le.1 hQ).2]

end
end QC

namespace QC
open Finset

/-! ### The momenta of four standing waves, and the symmetry of the octagon -/

abbrev Z4 := ℤ × ℤ × ℤ × ℤ

def mom : Fin 2 → Z4 →+ ℝ :=
  ![AddMonoidHom.mk' (fun n => 2 * n.1 + √2 * (n.2.1 - n.2.2.2)) (by intros; simp; /-> a✝ b✝ : Z4  ⊢ 2 * (↑a✝.1 + ↑b✝.1) + √2 * (↑a✝.2.1 + ↑b✝.2.1 - (↑a✝.2.2.2 + ↑b✝.2.2.2)) = 2 * ↑a✝.1 + √2 * (↑a✝.2.1 - ↑a✝.2.2.2) + (2 * ↑b✝.1 + √2 * (↑b✝.2.1 - ↑b✝.2.2.2)) -/ ring),
    AddMonoidHom.mk' (fun n => 2 * n.2.2.1 + √2 * (n.2.1 + n.2.2.2)) (by intros; simp; /-> a✝ b✝ : Z4  ⊢ 2 * (↑a✝.2.2.1 + ↑b✝.2.2.1) + √2 * (↑a✝.2.1 + ↑b✝.2.1 + (↑a✝.2.2.2 + ↑b✝.2.2.2)) = 2 * ↑a✝.2.2.1 + √2 * (↑a✝.2.1 + ↑a✝.2.2.2) + (2 * ↑b✝.2.2.1 + √2 * (↑b✝.2.1 + ↑b✝.2.2.2)) -/ ring)]

lemma mom0 (n : Z4) : mom 0 n = 2 * n.1 + √2 * (n.2.1 - n.2.2.2) := rfl
lemma mom1 (n : Z4) : mom 1 n = 2 * n.2.2.1 + √2 * (n.2.1 + n.2.2.2) := rfl

def beam : ℕ → Z4
  | 0 => (1, 0, 0, 0)
  | 1 => (0, 1, 0, 0)
  | 2 => (0, 0, 1, 0)
  | _ => (0, 0, 0, 1)

lemma lasers : Lasers mom beam := by
  intro j hj
  --> j : ℕ;  hj : j < waves
  --> ⊢ (mom 0) (beam j) = 2 * Real.cos (↑j * Real.pi / ↑waves) ∧ (mom 1) (beam j) = 2 * Real.sin (↑j * Real.pi / ↑waves)
  have a : 2 * Real.pi / 4 = Real.pi / 2 := by ring
  have b : 3 * Real.pi / 4 = Real.pi - Real.pi / 4 := by ring
  change j < 4 at hj
  interval_cases j <;> simp [mom0, mom1, beam, waves, a, b] <;> ring

def Within (r : ℤ) (n : Z4) : Prop :=
  (-r ≤ n.1 ∧ n.1 ≤ r) ∧ (-r ≤ n.2.1 ∧ n.2.1 ≤ r) ∧ (-r ≤ n.2.2.1 ∧ n.2.2.1 ≤ r) ∧
    -r ≤ n.2.2.2 ∧ n.2.2.2 ≤ r

instance (r : ℤ) (n : Z4) : Decidable (Within r n) := Classical.dec _

@[irreducible] def block (a b c d : ℤ) (p m q n : ℕ) : Finset Z4 :=
  Ico a (a + p) ×ˢ Ico b (b + m) ×ˢ Ico c (c + q) ×ˢ Ico d (d + n)

lemma mem_block {a b c d : ℤ} {p m q n : ℕ} {x : Z4} : x ∈ block a b c d p m q n ↔
    (a ≤ x.1 ∧ x.1 < a + p) ∧ (b ≤ x.2.1 ∧ x.2.1 < b + m) ∧ (c ≤ x.2.2.1 ∧ x.2.2.1 < c + q) ∧
      d ≤ x.2.2.2 ∧ x.2.2.2 < d + n := by
  simp only [block, mem_product, mem_Ico]

lemma sum_block (a b c d : ℤ) (p m q n : ℕ) (f : Z4 → ℝ) : ∑ x ∈ block a b c d p m q n, f x =
    ∑ j ∈ range m, ∑ l ∈ range n, ∑ i ∈ range p, ∑ k ∈ range q, f (a + i, b + j, c + k, d + l) := by
  have one : ∀ (a : ℤ) (p : ℕ) (g : ℤ → ℝ), ∑ x ∈ Ico a (a + p), g x = ∑ i ∈ range p, g (a + i) :=
    fun a p g => by simp [Int.Ico_eq_finset_map]
  simp only [block, sum_product, one]
  --> ⊢ ∑ i ∈ range p, ∑ i_1 ∈ range m, ∑ i_2 ∈ range q, ∑ i_3 ∈ range n, f (a + ↑i, b + ↑i_1, c + ↑i_2, d + ↑i_3) = …
  rw [sum_comm]
  --> ⊢ ∑ y ∈ range m, ∑ x ∈ range p, ∑ i ∈ range q, ∑ i_1 ∈ range n, f (a + ↑x, b + ↑y, c + ↑i, d + ↑i_1) = …
  refine sum_congr rfl fun j _ => ?_
  --> j : ℕ;  x✝ : j ∈ range m
  --> ⊢ ∑ x ∈ range p, ∑ i ∈ range q, ∑ i_1 ∈ range n, f (a + ↑x, b + ↑j, c + ↑i, d + ↑i_1) = …
  rw [sum_congr rfl fun i _ => sum_comm, sum_comm]

def cube (r : ℕ) : Finset Z4 :=
  block (-r) (-r) (-r) (-r) (2 * r + 1) (2 * r + 1) (2 * r + 1) (2 * r + 1)

lemma mem_cube {r : ℕ} {n : Z4} : n ∈ cube r ↔ Within r n := by
  rw [cube, mem_block, Within]; /-> ⊢ (-↑r ≤ n.1 ∧ n.1 < -↑r + ↑(2 * r + 1)) ∧ (-↑r ≤ n.2.1 ∧ n.2.1 < -↑r + ↑(2 * r + 1)) ∧ (-↑r ≤ n.2.2.1 ∧ n.2.2.1 < -↑r + ↑(2 * r + 1)) ∧ -↑r ≤ n.2.2.2 ∧ n.2.2.2 < -↑r + ↑(2 * r + 1) ↔ (-↑r ≤ n.1 ∧ n.1 ≤ ↑r) ∧ (-↑r ≤ n.2.1 ∧ n.2.1 ≤ ↑r) ∧ (-↑r ≤ n.2.2.1 ∧ n.2.2.1 ≤ ↑r) ∧ -↑r ≤ n.2.2.2 ∧ n.2.2.2 ≤ ↑r -/ omega

lemma card_cube (r : ℕ) : ((cube r).card : ℝ) = (2 * r + 1) ^ 4 := by
  have := sum_block (-r) (-r) (-r) (-r) (2 * r + 1) (2 * r + 1) (2 * r + 1) (2 * r + 1) fun _ => 1
  --> this : ∑ x ∈ block (-↑r) (-↑r) (-↑r) (-↑r) (2 * r + 1) (2 * r + 1) (2 * r + 1) (2 * r + 1), 1 = ∑ j ∈ range (2 * r + 1), ∑ l ∈ range (2 * r + 1), ∑ i ∈ range (2 * r + 1), ∑ k ∈ range (2 * r + 1), 1
  simp only [sum_const, card_range, nsmul_eq_mul, mul_one] at this
  --> this : ↑(#(block (-↑r) (-↑r) (-↑r) (-↑r) (2 * r + 1) (2 * r + 1) (2 * r + 1) (2 * r + 1))) = ↑(2 * r + 1) * (↑(2 * r + 1) * (↑(2 * r + 1) * ↑(2 * r + 1)))
  rw [cube, this]; push_cast; /-> ⊢ (2 * ↑r + 1) * ((2 * ↑r + 1) * ((2 * ↑r + 1) * (2 * ↑r + 1))) = (2 * ↑r + 1) ^ 4 -/ ring

lemma root_sq : √2 ^ 2 = 2 := Real.sq_sqrt (by norm_num)

/-- Liouville's inequality for the square root of two. -/
lemma liouville {a u r : ℤ} (h : -r ≤ a ∧ a ≤ r) (nz : a ≠ 0 ∨ u ≠ 0) :
    1 ≤ (2 * r + 1) * |2 * a + √2 * u| := by
  have irr : ∀ v : ℤ, (a ≠ 0 ∨ v ≠ 0) → 2 * a + √2 * v ≠ 0 := fun v hv e => by
    --> v : ℤ;  hv : a ≠ 0 ∨ v ≠ 0;  e : 2 * ↑a + √2 * ↑v = 0  ⊢ False
    by_cases z : v = 0
    --> z : v = 0
    · simp [z] at e hv; /-> e : a = 0;  hv : ¬a = 0 -/ exact hv e
    --> z : ¬v = 0
    · exact (irrational_sqrt_two.mul_intCast z).ne_int (-2 * a) (by push_cast; /-> ⊢ √2 * ↑v = -2 * ↑a -/ linarith)
  have e : (2 * a + √2 * u) * (4 * a - (2 * a + √2 * u)) = 2 * ((2 * a ^ 2 - u ^ 2 : ℤ) : ℝ) := by
    push_cast; /-> ⊢ (2 * ↑a + √2 * ↑u) * (4 * ↑a - (2 * ↑a + √2 * ↑u)) = 2 * (2 * ↑a ^ 2 - ↑u ^ 2) -/ linear_combination (-(u : ℝ) ^ 2) * root_sq
  have n0 : 2 * a ^ 2 - u ^ 2 ≠ 0 := fun z => by
    --> z : 2 * a ^ 2 - u ^ 2 = 0  ⊢ False
    rw [z, Int.cast_zero, mul_zero] at e
    --> e : (2 * ↑a + √2 * ↑u) * (4 * ↑a - (2 * ↑a + √2 * ↑u)) = 0
    exact mul_ne_zero (irr u nz) (irr (-u) (by omega)) (by push_cast; /-> ⊢ (2 * ↑a + √2 * ↑u) * (2 * ↑a + √2 * -↑u) = 0 -/ linarith)
  have n1 : (1 : ℝ) ≤ |((2 * a ^ 2 - u ^ 2 : ℤ) : ℝ)| := by exact_mod_cast Int.one_le_abs n0
  have ha : |(a : ℝ)| ≤ r := by exact_mod_cast abs_le.2 h
  generalize 2 * a + √2 * u = k at e
  --> k : ℝ;  e : k * (4 * ↑a - k) = 2 * ↑(2 * a ^ 2 - u ^ 2)  ⊢ 1 ≤ (2 * ↑r + 1) * |k|
  have e := congrArg abs e
  --> e : |k * (4 * ↑a - k)| = |2 * ↑(2 * a ^ 2 - u ^ 2)|
  rw [abs_mul, abs_mul, abs_two] at e
  --> e : |k| * |4 * ↑a - k| = 2 * |↑(2 * a ^ 2 - u ^ 2)|
  have t := abs_sub (4 * (a : ℝ)) k
  --> t : |4 * ↑a - k| ≤ |4 * ↑a| + |k|
  rw [abs_mul, abs_of_pos (by norm_num : (0 : ℝ) < 4)] at t
  --> t : |4 * ↑a - k| ≤ 4 * |↑a| + |k|
  have k0 := abs_nonneg k
  --> k0 : 0 ≤ |k|
  have r0 := (abs_nonneg _).trans ha
  --> r0 : 0 ≤ ↑r
  rcases le_total |k| 2 with l | l
  --> l : |k| ≤ 2
  · linarith [mul_le_mul_of_nonneg_left (by linarith : |4 * a - k| ≤ 4 * r + 2) k0]
  --> l : 2 ≤ |k|
  · linarith [mul_nonneg r0 k0]

lemma far_of {r : ℤ} {n : Z4} (h : Within r n) : Far mom (2 * r + 1) n := by
  obtain ⟨a, b, c, d⟩ := n
  --> a b c d : ℤ;  h : Within r (a, b, c, d)  ⊢ Far mom (2 * ↑r + 1) (a, b, c, d)
  intro nz
  --> nz : (a, b, c, d) ≠ 0  ⊢ ∃ j, 1 ≤ (2 * ↑r + 1) * |(mom j) (a, b, c, d)|
  by_cases x : a ≠ 0 ∨ b - d ≠ 0
  --> x : a ≠ 0 ∨ b - d ≠ 0
  · exact ⟨0, by simpa [mom0] using liouville h.1 x⟩
  --> x : ¬(a ≠ 0 ∨ b - d ≠ 0)
  · exact ⟨1, by simpa [mom1] using liouville (a := c) (u := b + d) h.2.2.1 (by simp at nz; /-> nz : a = 0 → b = 0 → c = 0 → ¬d = 0  ⊢ c ≠ 0 ∨ b + d ≠ 0 -/ omega)⟩

def rot (n : Z4) : Z4 := (-n.2.2.2, n.1, n.2.1, n.2.2.1)
def mirror (n : Z4) : Z4 := (n.1, -n.2.2.2, -n.2.2.1, -n.2.1)
def Symm {α : Type} (f : Z4 → α) : Prop := (∀ n, f (rot n) = f n) ∧ ∀ n, f (mirror n) = f n

lemma Symm.even {α : Type} {f : Z4 → α} (h : Symm f) (n) : f (-n) = f n := by
  rw [show -n = rot (rot (rot (rot n))) from rfl, h.1, h.1, h.1, h.1]

lemma within_symm (r) : Symm (Within r) := by
  constructor <;> intro n <;> simp only [Within, rot, mirror, eq_iff_iff] <;> omega

def pair {α : Type} (op : α → α → α) (g : Z4 → Z4) (f : Z4 → α) (n : Z4) : α := op (f n) (f (g n))

/-- Combines the values of `f` on the sixteen images of a point. -/
def orbit {α : Type} (op : α → α → α) (f : Z4 → α) : Z4 → α :=
  pair op rot <| pair op (rot ∘ rot) <| pair op (rot ∘ rot ∘ rot ∘ rot) <| pair op mirror f

lemma orbit_symm {α : Type} (op : α → α → α) [Std.Associative op] [Std.Commutative op]
    (f : Z4 → α) : Symm (orbit op f) := by
  constructor <;> rintro ⟨a, b, c, d⟩ <;>
    simp only [orbit, pair, rot, mirror, Function.comp, neg_neg] <;> ac_rfl

irreducible_def key (n : Z4) : ℕ :=
  Numerics.key (n.1 + 2048).toNat (n.2.1 + 2048).toNat (n.2.2.1 + 2048).toNat (n.2.2.2 + 2048).toNat
def top : Z4 → ℕ := orbit max key
def lead (n : Z4) : ℕ := if key n = top n then 1 else 0
def leads : Z4 → ℕ := orbit (· + ·) lead
def weight (n : Z4) : ℝ := ((lead n * leads n : ℕ) : ℝ)⁻¹

lemma top_symm : Symm top := orbit_symm _ _
lemma leads_symm : Symm leads := orbit_symm _ _

/-- It is enough to prove a symmetric statement at the points that lead their orbits. -/
lemma by_leader {P : Z4 → Prop} (h1 : ∀ n, P (rot n) → P n) (h2 : ∀ n, P (mirror n) → P n)
    (h : ∀ n, key n = top n → P n) (n) : P n := by
  have step : ∀ (g : Z4 → Z4) (f : Z4 → ℕ), (∀ n, P (g n) → P n) → (∀ n, top (g n) = top n) →
      (∀ n, f n = top n → P n) → ∀ n, pair max g f n = top n → P n := fun g f a b c n e => by
    --> g : Z4 → Z4;  f : Z4 → ℕ;  a : ∀ (n : Z4), P (g n) → P n;  b : ∀ (n : Z4), top (g n) = top n
    --> c : ∀ (n : Z4), f n = top n → P n;  e : pair max g f n = top n
    rcases max_choice (f n) (f (g n)) with t | t
    --> t : max (f n) (f (g n)) = f n
    · exact c n (t.symm.trans e)
    --> t : max (f n) (f (g n)) = f (g n)
    · exact a n (c _ (t.symm.trans (e.trans (b n).symm)))
  have t := top_symm.1
  --> t : ∀ (n : Z4), top (rot n) = top n
  exact step _ _ h1 t (step (rot ∘ rot) _ (fun n p => h1 _ (h1 _ p)) (by simp [t])
    (step (rot ∘ rot ∘ rot ∘ rot) _ (fun n p => h1 _ (h1 _ (h1 _ (h1 _ p)))) (by simp [t])
      (step _ _ h2 top_symm.2 h))) n rfl

lemma sum_orbit {f : Z4 → ℝ} {a : ℝ} (s : HasSum f a) : HasSum (orbit (· + ·) f) (16 * a) := by
  have step : ∀ {g : Z4 → Z4} {f : Z4 → ℝ} {a}, g.Bijective → HasSum f a →
      HasSum (pair (· + ·) g f) (a + a) := fun b s =>
    s.add ((Equiv.ofBijective _ b).hasSum_iff.2 s)
  have r : rot.Bijective := Function.bijective_iff_has_inverse.2
    ⟨fun n => (n.2.1, n.2.2.1, n.2.2.2, -n.1), fun n => by simp [rot], fun n => by simp [rot]⟩
  have m : mirror.Bijective := Function.Involutive.bijective fun n => by simp [mirror]
  have := step r (step (r.comp r) (step (r.comp (r.comp (r.comp r))) (step m s)))
  --> this : HasSum (pair (fun x1 x2 => x1 + x2) rot (pair (fun x1 x2 => x1 + x2) (rot ∘ rot) (pair (fun x1 x2 => x1 + x2) (rot ∘ rot ∘ rot ∘ rot) (pair (fun x1 x2 => x1 + x2) mirror f)))) (a + a + (a + a) + (a + a + (a + a)) + (a + a + (a + a) + (a + a + (a + a))))
  exact (congrArg (HasSum _ ·) (by ring)).mp this

lemma fold {f : Z4 → ℝ} (h : Symm f) {a : ℝ} (s : HasSum (fun n => f n * weight n) a) :
    HasSum f (16 * a) := by
  have nz : ∀ n, leads n ≠ 0 := by_leader (by simp [leads_symm.1]) (by simp [leads_symm.2])
    fun n e => by
      --> n : Z4;  e : key n = top n  ⊢ leads n ≠ 0
      have : lead n = 1 := if_pos e
      simp only [leads, orbit, pair]; omega
  have w : ∀ n, f n * weight n = lead n * (f n / leads n) := fun n => by
    --> n : Z4  ⊢ f n * weight n = ↑(lead n) * (f n / ↑(leads n))
    unfold weight lead; /-> ⊢ f n * (↑((if key n = top n then 1 else 0) * leads n))⁻¹ = ↑(if key n = top n then 1 else 0) * (f n / ↑(leads n)) -/ split_ifs <;> simp [div_eq_mul_inv]
  refine (congrArg (HasSum · _) (funext fun n => ?_)).mp (sum_orbit s)
  --> n : Z4  ⊢ orbit (fun x1 x2 => x1 + x2) (fun n => f n * weight n) n = f n
  simp only [w]
  --> ⊢ orbit (fun x1 x2 => x1 + x2) (fun n => ↑(lead n) * (f n / ↑(leads n))) n = f n
  simp only [orbit, pair, Function.comp, h.1, h.2, leads_symm.1, leads_symm.2, ← add_mul,
    ← Nat.cast_add]
  exact mul_div_cancel₀ (f n) (Nat.cast_ne_zero.2 (nz n))

/-! ### What the numerical facts say -/

def pt (a b c d : ℕ) : Z4 := (a - 2048, b - 2048, c - 2048, d - 2048)

/-- `F` is `f` in the shifted coordinates of the numerics. -/
def Same (F : ℕ → ℕ → ℕ → ℕ → ℕ) (f : Z4 → ℕ) : Prop :=
  ∀ a b c d, a ≤ 4096 ∧ b ≤ 4096 ∧ c ≤ 4096 ∧ d ≤ 4096 → F a b c d = f (pt a b c d)

lemma Same.orbit {F f} (h : Same F f) (op : ℕ → ℕ → ℕ) (F2 F4 F8 F16 : ℕ → ℕ → ℕ → ℕ → ℕ)
    (e2 : ∀ a b c d, F2 a b c d = op (F a b c d) (F a (4096 - d) (4096 - c) (4096 - b)))
    (e4 : ∀ a b c d, F4 a b c d = op (F2 a b c d) (F2 (4096 - a) (4096 - b) (4096 - c) (4096 - d)))
    (e8 : ∀ a b c d, F8 a b c d = op (F4 a b c d) (F4 (4096 - c) (4096 - d) a b))
    (e16 : ∀ a b c d, F16 a b c d = op (F8 a b c d) (F8 (4096 - d) a b c)) :
    Same F16 (QC.orbit op f) := by
  have h2 : Same F2 (pair op mirror f) := fun a b c d l => by
    --> a b c d : ℕ;  l : a ≤ 4096 ∧ b ≤ 4096 ∧ c ≤ 4096 ∧ d ≤ 4096
    --> ⊢ F2 a b c d = pair op mirror f (pt a b c d)
    rw [e2, h _ _ _ _ l, h _ _ _ _ (by omega)]
    --> ⊢ op (f (pt a b c d)) (f (pt a (4096 - d) (4096 - c) (4096 - b))) = pair op mirror f (pt a b c d)
    refine congrArg _ (congrArg _ ?_); simp only [pt, mirror, Prod.mk.injEq, true_and]; /-> ⊢ ↑(4096 - d) - 2048 = -(↑d - 2048) ∧ ↑(4096 - c) - 2048 = -(↑c - 2048) ∧ ↑(4096 - b) - 2048 = -(↑b - 2048) -/ omega
  have h4 : Same F4 (pair op (rot ∘ rot ∘ rot ∘ rot) (pair op mirror f)) := fun a b c d l => by
    --> a b c d : ℕ;  l : a ≤ 4096 ∧ b ≤ 4096 ∧ c ≤ 4096 ∧ d ≤ 4096
    --> ⊢ F4 a b c d = pair op (rot ∘ rot ∘ rot ∘ rot) (pair op mirror f) (pt a b c d)
    rw [e4, h2 _ _ _ _ l, h2 _ _ _ _ (by omega)]
    --> ⊢ op (pair op mirror f (pt a b c d)) (pair op mirror f (pt (4096 - a) (4096 - b) (4096 - c) (4096 - d))) = …
    refine congrArg _ (congrArg _ ?_); simp only [pt, rot, Function.comp, Prod.mk.injEq]; /-> ⊢ ↑(4096 - a) - 2048 = -(↑a - 2048) ∧ ↑(4096 - b) - 2048 = -(↑b - 2048) ∧ ↑(4096 - c) - 2048 = -(↑c - 2048) ∧ ↑(4096 - d) - 2048 = -(↑d - 2048) -/ omega
  have h8 : Same F8 (pair op (rot ∘ rot) (pair op (rot ∘ rot ∘ rot ∘ rot) (pair op mirror f))) :=
      fun a b c d l => by
    --> a b c d : ℕ;  l : a ≤ 4096 ∧ b ≤ 4096 ∧ c ≤ 4096 ∧ d ≤ 4096
    --> ⊢ F8 a b c d = pair op (rot ∘ rot) (pair op (rot ∘ rot ∘ rot ∘ rot) (pair op mirror f)) (pt a b c d)
    rw [e8, h4 _ _ _ _ l, h4 _ _ _ _ (by omega)]
    --> ⊢ op (pair op (rot ∘ rot ∘ rot ∘ rot) (pair op mirror f) (pt a b c d)) (pair op (rot ∘ rot ∘ rot ∘ rot) (pair op mirror f) (pt (4096 - c) (4096 - d) a b)) = …
    refine congrArg _ (congrArg _ ?_)
    --> ⊢ pt (4096 - c) (4096 - d) a b = (rot ∘ rot) (pt a b c d)
    simp only [pt, rot, Function.comp, Prod.mk.injEq, and_true]; /-> ⊢ ↑(4096 - c) - 2048 = -(↑c - 2048) ∧ ↑(4096 - d) - 2048 = -(↑d - 2048) -/ omega
  intro a b c d l
  --> a b c d : ℕ;  l : a ≤ 4096 ∧ b ≤ 4096 ∧ c ≤ 4096 ∧ d ≤ 4096
  --> ⊢ F16 a b c d = QC.orbit op f (pt a b c d)
  rw [e16, h8 _ _ _ _ l, h8 _ _ _ _ (by omega)]
  --> ⊢ op (pair op (rot ∘ rot) (pair op (rot ∘ rot ∘ rot ∘ rot) (pair op mirror f)) (pt a b c d)) (pair op (rot ∘ rot) (pair op (rot ∘ rot ∘ rot ∘ rot) (pair op mirror f)) (pt (4096 - d) a b c)) = QC.orbit op f (pt a b c d)
  refine congrArg _ (congrArg _ ?_); simp only [pt, rot, Prod.mk.injEq, and_true]; /-> ⊢ ↑(4096 - d) - 2048 = -(↑d - 2048) -/ omega

lemma same_key : Same Numerics.key key := fun a b c d _ => by simp [key_def, pt]

lemma same_top16 : Same Numerics.top16 top :=
  same_key.orbit max Numerics.top2 Numerics.top4 Numerics.top8 _ (fun _ _ _ _ => rfl)
    (fun _ _ _ _ => rfl) (fun _ _ _ _ => rfl) (fun _ _ _ _ => rfl)

lemma interior {a b c d : ℕ} (l : a ≤ 4096)
    (h : 2048 < c ∧ c < a ∧ b < a ∧ d < a ∧ 4096 < a + b ∧ 4096 < a + d) :
    Numerics.top16 a b c d = Numerics.key a b c d ∧
      Numerics.tie16 (Numerics.key a b c d) a b c d = 1 := by
  have k : ∀ p q r s, (p < a ∨ p = a ∧ r < c) ∧ q ≤ 4096 ∧ r ≤ 4096 ∧ s ≤ 4096 →
      Numerics.key p q r s < Numerics.key a b c d := fun p q r s t => by
    --> p q r s : ℕ;  t : (p < a ∨ p = a ∧ r < c) ∧ q ≤ 4096 ∧ r ≤ 4096 ∧ s ≤ 4096
    --> ⊢ Numerics.key p q r s < Numerics.key a b c d
    unfold Numerics.key; /-> ⊢ p * 549755813888 + r * 67108864 + q * 8192 + s < a * 549755813888 + c * 67108864 + b * 8192 + d -/ omega
  constructor
  --> ⊢ Numerics.top16 a b c d = Numerics.key a b c d
  · simp only [Numerics.top16, Numerics.top8, Numerics.top4, Numerics.top2, max_assoc]
    apply max_eq_left
    repeat' apply max_le
    --> ⊢ Numerics.key a (4096 - d) (4096 - c) (4096 - b) ≤ Numerics.key a b c d
    all_goals exact (k _ _ _ _ (by omega)).le
  --> ⊢ Numerics.tie16 (Numerics.key a b c d) a b c d = 1
  · have z : ∀ p q r s, (p < a ∨ p = a ∧ r < c) ∧ q ≤ 4096 ∧ r ≤ 4096 ∧ s ≤ 4096 →
        Numerics.tie1 (Numerics.key a b c d) p q r s = 0 := fun p q r s t => if_neg (k p q r s t).ne
    have o : Numerics.tie1 (Numerics.key a b c d) a b c d = 1 := if_pos rfl
    simp only [Numerics.tie16, Numerics.tie8, Numerics.tie4, Numerics.tie2, o, add_assoc,
      Nat.add_eq_left, Nat.add_eq_zero_iff]
    repeat' apply And.intro
    --> ⊢ Numerics.tie1 (Numerics.key a b c d) a (4096 - d) (4096 - c) (4096 - b) = 0
    all_goals exact z _ _ _ _ (by omega)

lemma same_top : Same Numerics.top top := fun a b c d l => by
  --> ⊢ Numerics.top a b c d = top (pt a b c d)
  rw [← same_top16 a b c d l, Numerics.top]
  --> ⊢ (if 2048 < c ∧ c < a ∧ b < a ∧ d < a ∧ 4096 < a + b ∧ 4096 < a + d then Numerics.key a b c d else Numerics.top16 a b c d) = Numerics.top16 a b c d
  split_ifs with h
  --> h : 2048 < c ∧ c < a ∧ b < a ∧ d < a ∧ 4096 < a + b ∧ 4096 < a + d
  --> ⊢ Numerics.key a b c d = Numerics.top16 a b c d
  exacts [(interior l.1 h).1.symm, rfl]

lemma same_ties : Same Numerics.ties fun n => lead n * leads n := fun a b c d l => by
  --> ⊢ Numerics.ties a b c d = (fun n => lead n * leads n) (pt a b c d)
  have e : Numerics.ties a b c d = if Numerics.key a b c d = Numerics.top16 a b c d then
      Numerics.tie16 (Numerics.key a b c d) a b c d else 0 := by
    rw [Numerics.ties, ite_eq_right_iff]
    --> ⊢ 2048 < c ∧ c < a ∧ b < a ∧ d < a ∧ 4096 < a + b ∧ 4096 < a + d → 1 = …
    intro h
    --> h : 2048 < c ∧ c < a ∧ b < a ∧ d < a ∧ 4096 < a + b ∧ 4096 < a + d
    rw [(interior l.1 h).1, (interior l.1 h).2, if_pos rfl]
  have s : ∀ m, Same (Numerics.tie16 m) (orbit (· + ·) fun n => if key n = m then 1 else 0) := fun m =>
    Same.orbit (F := Numerics.tie1 m) (fun a b c d l => by rw [Numerics.tie1, same_key a b c d l])
      (· + ·) (Numerics.tie2 m) (Numerics.tie4 m) (Numerics.tie8 m) _ (fun _ _ _ _ => rfl)
      (fun _ _ _ _ => rfl) (fun _ _ _ _ => rfl) (fun _ _ _ _ => rfl)
  rw [e, s _ a b c d l, same_key a b c d l, same_top16 a b c d l]
  --> ⊢ (if key (pt a b c d) = top (pt a b c d) then orbit (fun x1 x2 => x1 + x2) (fun n => if key n = key (pt a b c d) then 1 else 0) (pt a b c d) else 0) = …
  generalize pt a b c d = n
  --> n : Z4
  --> ⊢ (if key n = top n then orbit (fun x1 x2 => x1 + x2) (fun n_1 => if key n_1 = key n then 1 else 0) n else 0) = (fun n => lead n * leads n) n
  change _ = (if key n = top n then 1 else 0) * leads n
  --> ⊢ … = (if key n = top n then 1 else 0) * leads n
  split_ifs with h
  --> h : key n = top n
  --> ⊢ orbit (fun x1 x2 => x1 + x2) (fun n_1 => if key n_1 = key n then 1 else 0) n = 1 * leads n
  · rw [h, one_mul]; /-> ⊢ orbit (fun x1 x2 => x1 + x2) (fun n_1 => if key n_1 = top n then 1 else 0) n = leads n -/ simp only [leads, orbit, pair, lead, Function.comp, top_symm.1, top_symm.2]
  --> h : ¬key n = top n  ⊢ 0 = 0 * leads n
  · rw [zero_mul]

/-- The Fourier coefficients of the trial function. -/
def amp (n : Z4) : ℝ := if Within 2048 n then Numerics.ofKey (top n) else 0

lemma amp_symm : Symm amp :=
  ⟨fun n => by simp only [amp, top_symm.1, (within_symm _).1],
    fun n => by simp only [amp, top_symm.2, (within_symm _).2]⟩

def Shifted (a b c d : ℕ) (p q r s : ℤ) : Prop := (a ≤ 4096 ∧ b ≤ 4096 ∧ c ≤ 4096 ∧ d ≤ 4096) ∧
  p = a - 2048 ∧ q = b - 2048 ∧ r = c - 2048 ∧ s = d - 2048

lemma amplitude_eq {a b c d : ℕ} {p q r s : ℤ} (h : Shifted a b c d p q r s) :
    Numerics.amplitude a b c d = amp (p, q, r, s) := by
  obtain ⟨l, rfl, rfl, rfl, rfl⟩ := h
  --> l : a ≤ 4096 ∧ b ≤ 4096 ∧ c ≤ 4096 ∧ d ≤ 4096
  --> ⊢ Numerics.amplitude a b c d = amp (↑a - 2048, ↑b - 2048, ↑c - 2048, ↑d - 2048)
  rw [Numerics.amplitude, same_top a b c d l, amp, if_pos (by simp only [Within]; omega), pt]

lemma share_eq {a b c d : ℕ} {p q r s : ℤ} (h : Shifted a b c d p q r s) (x : ℝ) :
    (if Numerics.ties a b c d = 1 then x else Numerics.share x (Numerics.ties a b c d))
      = x * weight (p, q, r, s) := by
  obtain ⟨l, rfl, rfl, rfl, rfl⟩ := h
  --> l : a ≤ 4096 ∧ b ≤ 4096 ∧ c ≤ 4096 ∧ d ≤ 4096
  --> ⊢ … = x * weight (↑a - 2048, ↑b - 2048, ↑c - 2048, ↑d - 2048)
  have := same_ties a b c d l
  --> this : Numerics.ties a b c d = (fun n => lead n * leads n) (pt a b c d)
  simp only [pt] at this
  --> this : Numerics.ties a b c d = lead (↑a - 2048, ↑b - 2048, ↑c - 2048, ↑d - 2048) * leads (↑a - 2048, ↑b - 2048, ↑c - 2048, ↑d - 2048)
  rw [weight, ← this, Numerics.share]
  --> ⊢ (if Numerics.ties a b c d = 1 then x else if Numerics.ties a b c d = 0 then 0 else x / ↑(Numerics.ties a b c d)) = x * (↑(Numerics.ties a b c d))⁻¹
  split_ifs with u v
  --> u : Numerics.ties a b c d = 1  ⊢ x = x * (↑(Numerics.ties a b c d))⁻¹
  · rw [u]; /-> ⊢ x = x * (↑1)⁻¹ -/ simp
  --> u : ¬Numerics.ties a b c d = 1;  v : Numerics.ties a b c d = 0
  --> ⊢ 0 = x * (↑(Numerics.ties a b c d))⁻¹
  · rw [v]; /-> ⊢ 0 = x * (↑0)⁻¹ -/ simp
  --> u : ¬Numerics.ties a b c d = 1;  v : ¬Numerics.ties a b c d = 0
  --> ⊢ x / ↑(Numerics.ties a b c d) = x * (↑(Numerics.ties a b c d))⁻¹
  · rfl

lemma hop_eq : depth = 4 * Numerics.hop := by norm_num [depth, Numerics.hop]
lemma hop_pos : 0 < Numerics.hop := by norm_num [Numerics.hop]

def around (a b c d : ℤ) : ℝ :=
  amp (a + 1, b, c, d) + amp (a + -1, b, c, d) + amp (a, b + 1, c, d) + amp (a, b + -1, c, d) +
    amp (a, b, c + 1, d) + amp (a, b, c + -1, d) + amp (a, b, c, d + 1) + amp (a, b, c, d + -1)

/-- The residual, in units of the hopping. -/
def res (n : Z4) : ℝ :=
  ((ksq mom n - Numerics.energy) / Numerics.hop + 8) * amp n - around n.1 n.2.1 n.2.2.1 n.2.2.2

lemma resid_eq (n : Z4) : resid mom beam Numerics.energy amp n = Numerics.hop * res n := by
  obtain ⟨a, b, c, d⟩ := n
  --> a b c d : ℤ  ⊢ resid mom beam Numerics.energy amp (a, b, c, d) = Numerics.hop * res (a, b, c, d)
  have := hop_pos.ne'
  --> this : Numerics.hop ≠ 0
  simp only [resid, res, around, waves, sum_range_succ, sum_range_zero, beam, Prod.mk_add_mk,
    Prod.neg_mk, neg_zero, add_zero, hop_eq]
  push_cast; field_simp; ring

lemma ksq_symm : Symm (ksq mom) := by
  constructor <;> intro n <;> simp only [ksq, mom0, mom1, rot, mirror] <;> push_cast
  --> n : Z4
  --> ⊢ (2 * -↑n.2.2.2 + √2 * (↑n.1 - ↑n.2.2.1)) ^ 2 + (2 * ↑n.2.1 + √2 * (↑n.1 + ↑n.2.2.1)) ^ 2 = (2 * ↑n.1 + √2 * (↑n.2.1 - ↑n.2.2.2)) ^ 2 + (2 * ↑n.2.2.1 + √2 * (↑n.2.1 + ↑n.2.2.2)) ^ 2
  · ring_nf; rw [root_sq]; /-> ⊢ -(↑n.2.2.2 * √2 * ↑n.1 * 4) + ↑n.2.2.2 * √2 * ↑n.2.2.1 * 4 + ↑n.2.2.2 ^ 2 * 4 + √2 * ↑n.1 * ↑n.2.1 * 4 + √2 * ↑n.2.2.1 * ↑n.2.1 * 4 + 2 * ↑n.1 ^ 2 * 2 + 2 * ↑n.2.2.1 ^ 2 * 2 + ↑n.2.1 ^ 2 * 4 = -(↑n.2.2.2 * √2 * ↑n.1 * 4) + ↑n.2.2.2 * √2 * ↑n.2.2.1 * 4 + ↑n.2.2.2 ^ 2 * 2 * 2 + √2 * ↑n.1 * ↑n.2.1 * 4 + √2 * ↑n.2.2.1 * ↑n.2.1 * 4 + 2 * ↑n.2.1 ^ 2 * 2 + ↑n.1 ^ 2 * 4 + ↑n.2.2.1 ^ 2 * 4 -/ ring
  --> n : Z4
  --> ⊢ (2 * ↑n.1 + √2 * (-↑n.2.2.2 - -↑n.2.1)) ^ 2 + (2 * -↑n.2.2.1 + √2 * (-↑n.2.2.2 + -↑n.2.1)) ^ 2 = (2 * ↑n.1 + √2 * (↑n.2.1 - ↑n.2.2.2)) ^ 2 + (2 * ↑n.2.2.1 + √2 * (↑n.2.1 + ↑n.2.2.2)) ^ 2
  · ring

lemma speed_symm : Symm (speed mom) := by
  constructor <;> simp only [speed, ksq_symm.1, ksq_symm.2, implies_true]

lemma res_symm : Symm res := by
  constructor <;> rintro ⟨a, b, c, d⟩
  --> a b c d : ℤ  ⊢ res (rot (a, b, c, d)) = res (a, b, c, d)
  · have e : ∀ a b c d, amp (d, a, b, c) = amp (a, b, c, -d) := fun a b c d => by
      --> ⊢ amp (d, a, b, c) = amp (a, b, c, -d)
      simpa [rot] using amp_symm.1 (a, b, c, -d)
    rw [res, res, ksq_symm.1, amp_symm.1]
    --> ⊢ ((ksq mom (a, b, c, d) - Numerics.energy) / Numerics.hop + 8) * amp (a, b, c, d) - around (rot (a, b, c, d)).1 (rot (a, b, c, d)).2.1 (rot (a, b, c, d)).2.2.1 (rot (a, b, c, d)).2.2.2 = ((ksq mom (a, b, c, d) - Numerics.energy) / Numerics.hop + 8) * amp (a, b, c, d) - around (a, b, c, d).1 (a, b, c, d).2.1 (a, b, c, d).2.2.1 (a, b, c, d).2.2.2
    congr 1
    --> ⊢ around (rot (a, b, c, d)).1 (rot (a, b, c, d)).2.1 (rot (a, b, c, d)).2.2.1 (rot (a, b, c, d)).2.2.2 = around (a, b, c, d).1 (a, b, c, d).2.1 (a, b, c, d).2.2.1 (a, b, c, d).2.2.2
    simp only [around, rot]
    --> ⊢ amp (-d + 1, a, b, c) + amp (-d + -1, a, b, c) + amp (-d, a + 1, b, c) + amp (-d, a + -1, b, c) + amp (-d, a, b + 1, c) + amp (-d, a, b + -1, c) + amp (-d, a, b, c + 1) + amp (-d, a, b, c + -1) = amp (a + 1, b, c, d) + amp (a + -1, b, c, d) + amp (a, b + 1, c, d) + amp (a, b + -1, c, d) + amp (a, b, c + 1, d) + amp (a, b, c + -1, d) + amp (a, b, c, d + 1) + amp (a, b, c, d + -1)
    rw [e a b c, e a b c, e _ _ _ (-d), e _ _ _ (-d), e _ _ _ (-d), e _ _ _ (-d), e _ _ _ (-d),
      e _ _ _ (-d)]
    --> ⊢ amp (a, b, c, -(-d + 1)) + amp (a, b, c, -(-d + -1)) + amp (a + 1, b, c, - -d) + amp (a + -1, b, c, - -d) + amp (a, b + 1, c, - -d) + amp (a, b + -1, c, - -d) + amp (a, b, c + 1, - -d) + amp (a, b, c + -1, - -d) = …
    simp only [neg_add, neg_neg]; /-> ⊢ amp (a, b, c, d + -1) + amp (a, b, c, d + 1) + amp (a + 1, b, c, d) + amp (a + -1, b, c, d) + amp (a, b + 1, c, d) + amp (a, b + -1, c, d) + amp (a, b, c + 1, d) + amp (a, b, c + -1, d) = … -/ ring
  --> a b c d : ℤ  ⊢ res (mirror (a, b, c, d)) = res (a, b, c, d)
  · rw [res, res, ksq_symm.2, amp_symm.2]
    --> ⊢ ((ksq mom (a, b, c, d) - Numerics.energy) / Numerics.hop + 8) * amp (a, b, c, d) - around (mirror (a, b, c, d)).1 (mirror (a, b, c, d)).2.1 (mirror (a, b, c, d)).2.2.1 (mirror (a, b, c, d)).2.2.2 = ((ksq mom (a, b, c, d) - Numerics.energy) / Numerics.hop + 8) * amp (a, b, c, d) - around (a, b, c, d).1 (a, b, c, d).2.1 (a, b, c, d).2.2.1 (a, b, c, d).2.2.2
    congr 1
    --> ⊢ around (mirror (a, b, c, d)).1 (mirror (a, b, c, d)).2.1 (mirror (a, b, c, d)).2.2.1 (mirror (a, b, c, d)).2.2.2 = around (a, b, c, d).1 (a, b, c, d).2.1 (a, b, c, d).2.2.1 (a, b, c, d).2.2.2
    have e : around a (-d) (-c) (-b) = _ := around.eq_1 ..
    --> e : around a (-d) (-c) (-b) = amp (a + 1, -d, -c, -b) + amp (a + -1, -d, -c, -b) + amp (a, -d + 1, -c, -b) + amp (a, -d + -1, -c, -b) + amp (a, -d, -c + 1, -b) + amp (a, -d, -c + -1, -b) + amp (a, -d, -c, -b + 1) + amp (a, -d, -c, -b + -1)
    rw [← funext amp_symm.2] at e
    --> e : around a (-d) (-c) (-b) = (fun x => amp (mirror x)) (a + 1, -d, -c, -b) + (fun x => amp (mirror x)) (a + -1, -d, -c, -b) + (fun x => amp (mirror x)) (a, -d + 1, -c, -b) + (fun x => amp (mirror x)) (a, -d + -1, -c, -b) + (fun x => amp (mirror x)) (a, -d, -c + 1, -b) + (fun x => amp (mirror x)) (a, -d, -c + -1, -b) + (fun x => amp (mirror x)) (a, -d, -c, -b + 1) + (fun x => amp (mirror x)) (a, -d, -c, -b + -1)
    simp only [mirror, neg_add, neg_neg] at e ⊢
    --> e : around a (-d) (-c) (-b) = amp (a + 1, b, c, d) + amp (a + -1, b, c, d) + amp (a, b, c, d + -1) + amp (a, b, c, d + 1) + amp (a, b, c + -1, d) + amp (a, b, c + 1, d) + amp (a, b + -1, c, d) + amp (a, b + 1, c, d)
    --> ⊢ around a (-d) (-c) (-b) = around a b c d
    rw [e, around]; /-> ⊢ amp (a + 1, b, c, d) + amp (a + -1, b, c, d) + amp (a, b, c, d + -1) + amp (a, b, c, d + 1) + amp (a, b, c + -1, d) + amp (a, b, c + 1, d) + amp (a, b + -1, c, d) + amp (a, b + 1, c, d) = amp (a + 1, b, c, d) + amp (a + -1, b, c, d) + amp (a, b + 1, c, d) + amp (a, b + -1, c, d) + amp (a, b, c + 1, d) + amp (a, b, c + -1, d) + amp (a, b, c, d + 1) + amp (a, b, c, d + -1) -/ ring

def shear : Z4 ≃ Z4 where
  toFun n := (n.1, n.2.1 - (n.1 + n.2.2.1 + 4096) * 181 / 256, n.2.2.1,
    n.2.2.2 - (n.2.2.1 + 4096 - n.1) * 181 / 256)
  invFun n := (n.1, n.2.1 + (n.1 + n.2.2.1 + 4096) * 181 / 256, n.2.2.1,
    n.2.2.2 + (n.2.2.1 + 4096 - n.1) * 181 / 256)
  left_inv n := by simp
  right_inv n := by simp

def tileSet (s t : ℕ) : Finset Z4 :=
  (block (8 * s - 1) (Numerics.corner s t 0 - 2047) (8 * t - 1) (Numerics.corner s t 1 - 2047)
    8 (Numerics.width s t 0) 8 (Numerics.width s t 1)).map shear.toEmbedding

lemma mem_tile {s t : ℕ} {n : Z4} : n ∈ tileSet s t ↔
    (n.1, n.2.1 + (n.1 + n.2.2.1 + 4096) * 181 / 256, n.2.2.1,
      n.2.2.2 + (n.2.2.1 + 4096 - n.1) * 181 / 256) ∈
    block (8 * s - 1) (Numerics.corner s t 0 - 2047) (8 * t - 1) (Numerics.corner s t 1 - 2047)
      8 (Numerics.width s t 0) 8 (Numerics.width s t 1) := mem_map_equiv

lemma skews {s t i k : ℕ} {p r : ℤ}
    (h : s < 250 ∧ i < 10 ∧ k < 10 ∧ p = 8 * s - 2 + i ∧ r = 8 * t - 2 + k) :
    (Numerics.skewB (2046 + 8 * s + i) (2046 + 8 * t + k) : ℤ) = (p + r + 4096) * 181 / 256 ∧
    (Numerics.skewD (2046 + 8 * s + i) (2046 + 8 * t + k) : ℤ) = (r + 4096 - p) * 181 / 256 := by
  unfold Numerics.skewB Numerics.skewD; /-> ⊢ ↑((2046 + 8 * s + i + (2046 + 8 * t + k)) * 181 / 256) = (p + r + 4096) * 181 / 256 ∧ ↑((2046 + 8 * t + k + 4096 - (2046 + 8 * s + i)) * 181 / 256) = (r + 4096 - p) * 181 / 256 -/ constructor <;> omega

lemma skewB_le {a c a' c' : ℕ} (e : ℕ) (h : a + c ≤ a' + c' + e) :
    Numerics.skewB a c ≤ Numerics.skewB a' c' + e := by unfold Numerics.skewB; /-> ⊢ (a + c) * 181 / 256 ≤ (a' + c') * 181 / 256 + e -/ omega

lemma skewD_le {a c a' c' : ℕ} (e : ℕ) (h : c + a' ≤ c' + a + e) :
    Numerics.skewD a c ≤ Numerics.skewD a' c' + e := by unfold Numerics.skewD; /-> ⊢ (c + 4096 - a) * 181 / 256 ≤ (c' + 4096 - a') * 181 / 256 + e -/ omega

/-- At most one step on the lattice. -/
def Step (v : Z4) : Prop := v.1.natAbs + v.2.1.natAbs + v.2.2.1.natAbs + v.2.2.2.natAbs ≤ 1

lemma step_symm : Symm Step := by
  constructor <;> intro n <;> simp only [Step, rot, mirror, Int.natAbs_neg] <;> congr 1 <;> ring

lemma Step.bounds {v : Z4} (h : Step v) : Within 1 v ∧
    ((v.1 = 0 ∧ v.2.2.1 = 0) ∨ v.2.1 = 0 ∧ v.2.2.2 = 0 ∧ (v.1 = 0 ∨ v.2.2.1 = 0)) := by
  simp only [Step, Within] at h ⊢; /-> h : v.1.natAbs + v.2.1.natAbs + v.2.2.1.natAbs + v.2.2.2.natAbs ≤ 1  ⊢ ((-1 ≤ v.1 ∧ v.1 ≤ 1) ∧ (-1 ≤ v.2.1 ∧ v.2.1 ≤ 1) ∧ (-1 ≤ v.2.2.1 ∧ v.2.2.1 ≤ 1) ∧ -1 ≤ v.2.2.2 ∧ v.2.2.2 ≤ 1) ∧ … -/ constructor <;> omega

def Covered (n : Z4) : Prop := ∃ s < Numerics.rows, ∃ t < Numerics.cols, n ∈ tileSet s t

irreducible_def ringOf (n : Z4) : ℕ :=
  Numerics.ring (n.2.1 + (n.1 + n.2.2.1 + 4096) * 181 / 256 + 2048).toNat
    (n.2.2.2 + (n.2.2.1 + 4096 - n.1) * 181 / 256 + 2048).toNat

lemma ring_eq (b d : ℕ) :
    8 * (Numerics.ring b d : ℝ) + 2 = (2 * b - 9887) ^ 2 + (2 * d - 9887) ^ 2 := by
  have one : ∀ b x : ℕ, b - 4944 + (4943 - b) = x → (2 * b - 9887 : ℝ) ^ 2 = (2 * x + 1) ^ 2 :=
    fun b x h => by
      --> x : ℕ;  h : b - 4944 + (4943 - b) = x  ⊢ (2 * ↑b - 9887) ^ 2 = (2 * ↑x + 1) ^ 2
      have : (2 * b - 9887 : ℤ) ^ 2 = (2 * x + 1) ^ 2 := sq_eq_sq_iff_eq_or_eq_neg.2 (by omega)
      simpa using congrArg (Int.cast : ℤ → ℝ) this
  have two : ∀ x y : ℕ, 8 * (((x * (x + 1) + y * (y + 1)) / 2 : ℕ) : ℝ) + 2 =
      (2 * x + 1) ^ 2 + (2 * y + 1) ^ 2 := fun x y => by
    --> x y : ℕ  ⊢ 8 * ↑((x * (x + 1) + y * (y + 1)) / 2) + 2 = (2 * ↑x + 1) ^ 2 + (2 * ↑y + 1) ^ 2
    rw [Nat.cast_div ((Nat.even_mul_succ_self x).add (Nat.even_mul_succ_self y)).two_dvd (by simp)]
    --> ⊢ 8 * (↑(x * (x + 1) + y * (y + 1)) / ↑2) + 2 = (2 * ↑x + 1) ^ 2 + (2 * ↑y + 1) ^ 2
    push_cast; /-> ⊢ 8 * ((↑x * (↑x + 1) + ↑y * (↑y + 1)) / 2) + 2 = (2 * ↑x + 1) ^ 2 + (2 * ↑y + 1) ^ 2 -/ ring
  rw [one b _ rfl, one d _ rfl, ← two, Numerics.ring]

lemma ring_speed {s t : ℕ} {n : Z4} (hs : s < 250) (ht : t < 250) (h : n ∈ tileSet s t) :
    |speed mom n - √(8 * ringOf n + 2)| ≤ 2.3 := by
  obtain ⟨a, b, c, d⟩ := n
  --> a b c d : ℤ;  h : (a, b, c, d) ∈ tileSet s t
  --> ⊢ |speed mom (a, b, c, d) - √(8 * ↑(ringOf (a, b, c, d)) + 2)| ≤ 2.3
  simp only [mem_tile, mem_block] at h
  --> h : (8 * ↑s - 1 ≤ a ∧ a < 8 * ↑s - 1 + ↑8) ∧ (↑(Numerics.corner s t 0) - 2047 ≤ b + (a + c + 4096) * 181 / 256 ∧ b + (a + c + 4096) * 181 / 256 < ↑(Numerics.corner s t 0) - 2047 + ↑(Numerics.width s t 0)) ∧ (8 * ↑t - 1 ≤ c ∧ c < 8 * ↑t - 1 + ↑8) ∧ ↑(Numerics.corner s t 1) - 2047 ≤ d + (c + 4096 - a) * 181 / 256 ∧ d + (c + 4096 - a) * 181 / 256 < ↑(Numerics.corner s t 1) - 2047 + ↑(Numerics.width s t 1)
  have k : ksq mom (a, b, c, d) = (2 * b + √2 * (a + c : ℤ)) ^ 2 + (2 * d + √2 * (c - a : ℤ)) ^ 2 := by
    simp only [ksq, mom0, mom1]; push_cast; ring_nf; rw [root_sq]; /-> ⊢ ↑a * √2 * ↑b * 4 - ↑a * √2 * ↑d * 4 + ↑a ^ 2 * 4 + √2 * ↑b * ↑c * 4 + √2 * ↑d * ↑c * 4 + 2 * ↑b ^ 2 * 2 + 2 * ↑d ^ 2 * 2 + ↑c ^ 2 * 4 = ↑a * √2 * ↑b * 4 - ↑a * √2 * ↑d * 4 + ↑a ^ 2 * 2 * 2 + √2 * ↑b * ↑c * 4 + √2 * ↑d * ↑c * 4 + 2 * ↑c ^ 2 * 2 + ↑b ^ 2 * 4 + ↑d ^ 2 * 4 -/ ring
  have lo : 1.41421 ≤ √2 := Real.le_sqrt_of_sq_le (by norm_num)
  have hi : √2 ≤ 1.414214 := Real.sqrt_le_iff.2 (by norm_num)
  have one : ∀ (q w : ℤ) (x : ℕ), (-4000 ≤ w ∧ w ≤ 4000) ∧ 256 * (x - 4944 - q) ≤ 181 * w ∧
      181 * w ≤ 256 * (x - 4943 - q) → (2 * q + √2 * w - (2 * x - 9887)) ^ 2 ≤ (1.61 : ℝ) ^ 2 :=
    fun q w x h => by
      --> q w : ℤ;  x : ℕ
      --> h : (-4000 ≤ w ∧ w ≤ 4000) ∧ 256 * (↑x - 4944 - q) ≤ 181 * w ∧ 181 * w ≤ 256 * (↑x - 4943 - q)
      --> ⊢ (2 * ↑q + √2 * ↑w - (2 * ↑x - 9887)) ^ 2 ≤ 1.61 ^ 2
      simp only [← Int.cast_le (R := ℝ)] at h
      --> h : (↑(-4000) ≤ ↑w ∧ ↑w ≤ ↑4000) ∧ ↑(256 * (↑x - 4944 - q)) ≤ ↑(181 * w) ∧ ↑(181 * w) ≤ ↑(256 * (↑x - 4943 - q))
      push_cast at h
      --> h : (-4000 ≤ ↑w ∧ ↑w ≤ 4000) ∧ 256 * (↑x - 4944 - ↑q) ≤ 181 * ↑w ∧ 181 * ↑w ≤ 256 * (↑x - 4943 - ↑q)
      obtain ⟨⟨u, v⟩, y, z⟩ := h
      --> h : (8 * ↑s - 1 ≤ a ∧ a < 8 * ↑s - 1 + ↑8) ∧ (↑(Numerics.corner s t 0) - 2047 ≤ b + (a + c + 4096) * 181 / 256 ∧ b + (a + c + 4096) * 181 / 256 < ↑(Numerics.corner s t 0) - 2047 + ↑(Numerics.width s t 0)) ∧ (8 * ↑t - 1 ≤ c ∧ c < 8 * ↑t - 1 + ↑8) ∧ ↑(Numerics.corner s t 1) - 2047 ≤ d + (c + 4096 - a) * 181 / 256 ∧ d + (c + 4096 - a) * 181 / 256 < ↑(Numerics.corner s t 1) - 2047 + ↑(Numerics.width s t 1)
      --> u : -4000 ≤ ↑w;  v : ↑w ≤ 4000;  y : 256 * (↑x - 4944 - ↑q) ≤ 181 * ↑w
      --> z : 181 * ↑w ≤ 256 * (↑x - 4943 - ↑q)
      have p : 0 ≤ √2 - 181 / 128 := by linarith
      apply sq_le_sq' <;> linarith [mul_le_mul_of_nonneg_left u p, mul_le_mul_of_nonneg_left v p]
  rw [speed, k, ringOf_def, ring_eq]
  --> ⊢ |√((2 * ↑b + √2 * ↑(a + c)) ^ 2 + (2 * ↑d + √2 * ↑(c - a)) ^ 2) - √((2 * ↑((a, b, c, d).2.1 + ((a, b, c, d).1 + (a, b, c, d).2.2.1 + 4096) * 181 / 256 + 2048).toNat - 9887) ^ 2 + (2 * ↑((a, b, c, d).2.2.2 + ((a, b, c, d).2.2.1 + 4096 - (a, b, c, d).1) * 181 / 256 + 2048).toNat - 9887) ^ 2)| ≤ 2.3
  refine (triangle _ _ _ _).trans (Real.sqrt_le_iff.2 ⟨by norm_num, ?_⟩)
  --> ⊢ (2 * ↑b + √2 * ↑(a + c) - …) ^ 2 + (2 * ↑d + √2 * ↑(c - a) - …) ^ 2 ≤ 2.3 ^ 2
  exact (add_le_add (one _ _ _ (by dsimp only; omega)) (one _ _ _ (by dsimp only; omega))).trans
    (by norm_num)

lemma tile_eq (tol : ∀ i, 0 < Numerics.allowed i) {s t : ℕ} (hs : s < 250) (ht : t < 250)
    (f : Numerics.skewB (2055 + 8 * s) (2055 + 8 * t) ≤ Numerics.corner s t 0 ∧
      Numerics.far s t 0 < 4096 + Numerics.skewB (2046 + 8 * s) (2046 + 8 * t) ∧
      Numerics.skewD (2046 + 8 * s) (2055 + 8 * t) ≤ Numerics.corner s t 1 ∧
      Numerics.far s t 1 < 4096 + Numerics.skewD (2055 + 8 * s) (2046 + 8 * t)) : Numerics.tile s t =
      if ∑ n ∈ tileSet s t, |amp n| * weight n / (if ringOf n < 16 then 1 else Numerics.light)
          ≤ Numerics.mass s t then
        ∑ n ∈ tileSet s t,
          if |res n| < Numerics.allowed (ringOf n) then amp n * res n * weight n else Numerics.penalty
      else Numerics.penalty := by
  simp only [Numerics.far] at f
  --> f : … ∧ Numerics.corner s t 0 + Numerics.width s t 0 < … ∧ … ∧ Numerics.corner s t 1 + Numerics.width s t 1 < …
  simp only [Numerics.tile, tileSet, sum_map, sum_block, Equiv.coe_toEmbedding, shear,
    Equiv.coe_fn_mk, sum_div]
  generalize Numerics.corner s t 0 = b, Numerics.corner s t 1 = d, Numerics.width s t 0 = m,
    Numerics.width s t 1 = n at *
  --> b d m n : ℕ;  f : … ≤ b ∧ b + m < … ∧ … ≤ d ∧ d + n < …  ⊢ (long)
  have fits : ∀ j l i k : ℕ, j < m + 2 ∧ l < n + 2 ∧ i < 10 ∧ k < 10 → ∀ p q r z : ℤ,
      p = 8 * s - 2 + i ∧ r = 8 * t - 2 + k ∧
      q = b - 2048 + j - Numerics.skewB (2046 + 8 * s + i) (2046 + 8 * t + k) ∧
      z = d - 2048 + l - Numerics.skewD (2046 + 8 * s + i) (2046 + 8 * t + k) →
      Shifted (2046 + 8 * s + i) (b + j - Numerics.skewB (2046 + 8 * s + i) (2046 + 8 * t + k))
        (2046 + 8 * t + k) (d + l - Numerics.skewD (2046 + 8 * s + i) (2046 + 8 * t + k)) p q r z :=
      fun j l i k h p q r z e => by
    --> j l i k : ℕ;  h : j < m + 2 ∧ l < n + 2 ∧ i < 10 ∧ k < 10;  p q r z : ℤ
    --> e : p = 8 * ↑s - 2 + ↑i ∧ r = 8 * ↑t - 2 + ↑k ∧ q = ↑b - 2048 + ↑j - ↑(Numerics.skewB (2046 + 8 * s + i) (2046 + 8 * t + k)) ∧ z = ↑d - 2048 + ↑l - ↑(Numerics.skewD (2046 + 8 * s + i) (2046 + 8 * t + k))
    --> ⊢ Shifted (2046 + 8 * s + i) (b + j - Numerics.skewB (2046 + 8 * s + i) (2046 + 8 * t + k)) (2046 + 8 * t + k) (d + l - Numerics.skewD (2046 + 8 * s + i) (2046 + 8 * t + k)) p q r z
    have := @skewB_le (2046 + 8 * s + i) (2046 + 8 * t + k) (2055 + 8 * s) (2055 + 8 * t) 0 (by omega)
    --> this : Numerics.skewB (2046 + 8 * s + i) (2046 + 8 * t + k) ≤ Numerics.skewB (2055 + 8 * s) (2055 + 8 * t) + 0
    have := @skewB_le (2046 + 8 * s) (2046 + 8 * t) (2046 + 8 * s + i) (2046 + 8 * t + k) 0 (by omega)
    --> this : Numerics.skewB (2046 + 8 * s) (2046 + 8 * t) ≤ Numerics.skewB (2046 + 8 * s + i) (2046 + 8 * t + k) + 0
    have := @skewD_le (2046 + 8 * s + i) (2046 + 8 * t + k) (2046 + 8 * s) (2055 + 8 * t) 0 (by omega)
    --> this : Numerics.skewD (2046 + 8 * s + i) (2046 + 8 * t + k) ≤ Numerics.skewD (2046 + 8 * s) (2055 + 8 * t) + 0
    have := @skewD_le (2055 + 8 * s) (2046 + 8 * t) (2046 + 8 * s + i) (2046 + 8 * t + k) 0 (by omega)
    --> this : Numerics.skewD (2055 + 8 * s) (2046 + 8 * t) ≤ Numerics.skewD (2046 + 8 * s + i) (2046 + 8 * t + k) + 0
    unfold Shifted; /-> ⊢ (2046 + 8 * s + i ≤ 4096 ∧ b + j - … ≤ 4096 ∧ 2046 + 8 * t + k ≤ 4096 ∧ d + l - … ≤ 4096) ∧ p = ↑(2046 + 8 * s + i) - 2048 ∧ q = ↑(b + j - Numerics.skewB (2046 + 8 * s + i) (2046 + 8 * t + k)) - 2048 ∧ r = ↑(2046 + 8 * t + k) - 2048 ∧ z = ↑(d + l - Numerics.skewD (2046 + 8 * s + i) (2046 + 8 * t + k)) - 2048 -/ omega
  clear f
  refine if_congr (iff_of_eq (congrArg (· ≤ _) ?_)) ?_ rfl <;>
    refine sum_congr rfl fun j hj => sum_congr rfl fun l hl => sum_congr rfl fun i hi =>
      sum_congr rfl fun k hk => ?_
  --> j : ℕ;  hj : j ∈ range m;  l : ℕ;  hl : l ∈ range n;  i : ℕ;  hi : i ∈ range 8;  k : ℕ
  --> hk : k ∈ range 8  ⊢ (long)
  all_goals
    rw [mem_range] at hi hj hk hl
    obtain ⟨u, v⟩ := @skews s t (i + 1) (k + 1) (8 * s - 1 + i) (8 * t - 1 + k) (by omega)
    have e : ∀ b j : ℕ, ((b : ℤ) - 2047 + j + 2048).toNat = b + (j + 1) := by omega
    simp only [ringOf_def, sub_add_cancel, e]
    rw [← u, ← v]
    clear u v
    have here := fits (j + 1) (l + 1) (i + 1) (k + 1) (by omega) (8 * s - 1 + i)
      (b - 2047 + j - Numerics.skewB (2046 + 8 * s + (i + 1)) (2046 + 8 * t + (k + 1))) (8 * t - 1 + k)
      (d - 2047 + l - Numerics.skewD (2046 + 8 * s + (i + 1)) (2046 + 8 * t + (k + 1))) (by omega)
    rw [share_eq here, amplitude_eq here]
  --> hj : j < m;  hl : l < n;  hi : i < 8;  hk : k < 8
  --> e : ∀ (b j : ℕ), (↑b - 2047 + ↑j + 2048).toNat = b + (j + 1)  ⊢ (long)
  generalize Numerics.ring _ _ = o
  --> o : ℕ  ⊢ (long)
  have z : ∀ x y u w p : ℝ, (if x = 0 ∧ y = 0 then 0 else
      if |if x = 0 then -y else u * x - y| < Numerics.allowed o then
        x * (if x = 0 then -y else u * x - y) * w else p) =
      if |u * x - y| < Numerics.allowed o then x * (u * x - y) * w else p := fun x y u w p => by
    --> x y u w p : ℝ
    --> ⊢ (if x = 0 ∧ y = 0 then 0 else if |if x = 0 then -y else u * x - y| < Numerics.allowed o then (x * if x = 0 then -y else u * x - y) * w else p) = if |u * x - y| < Numerics.allowed o then x * (u * x - y) * w else p
    by_cases hx : x = 0 <;> by_cases hy : y = 0 <;> simp [hx, hy, tol]
  rw [z]
  refine congrArg (fun r => if |r| < Numerics.allowed o then _ * r * _ else Numerics.penalty) ?_
  rw [res]
  refine congrArg₂ (fun u y => u * amp _ - y) ?_ ?_
  · have := @skewB_le (2046 + 8 * s + (i + 1)) (2046 + 8 * t + (k + 1)) (2046 + 8 * s + 9)
      (2046 + 8 * t + 9) 0 (by omega)
    --> this : Numerics.skewB (2046 + 8 * s + (i + 1)) (2046 + 8 * t + (k + 1)) ≤ Numerics.skewB (2046 + 8 * s + 9) (2046 + 8 * t + 9) + 0
    --> ⊢ (long)
    have := @skewD_le (2046 + 8 * s + (i + 1)) (2046 + 8 * t + (k + 1)) (2046 + 8 * s + 0)
      (2046 + 8 * t + 9) 0 (by omega)
    --> this : Numerics.skewD (2046 + 8 * s + (i + 1)) (2046 + 8 * t + (k + 1)) ≤ Numerics.skewD (2046 + 8 * s + 0) (2046 + 8 * t + 9) + 0
    --> ⊢ (long)
    have := @skewD_le (2046 + 8 * s + 9) (2046 + 8 * t + 0) (2046 + 8 * s + (i + 1))
      (2046 + 8 * t + (k + 1)) 0 (by omega)
    --> this : Numerics.skewD (2046 + 8 * s + 9) (2046 + 8 * t + 0) ≤ … + 0  ⊢ (long)
    simp only [ksq, mom0, mom1, Numerics.half, Nat.cast_add]
    rw [Nat.cast_sub (by omega), Nat.cast_sub (by omega)]
    push_cast; ring
  · have beside : ∀ i' k', (i' = i + 1 ∧ k ≤ k' ∧ k' ≤ k + 2) ∨ (k' = k + 1 ∧ i ≤ i' ∧ i' ≤ i + 2) →
        (Numerics.skewB (2046 + 8 * s + i') (2046 + 8 * t + k') ≤
          Numerics.skewB (2046 + 8 * s + (i + 1)) (2046 + 8 * t + (k + 1)) + 1 ∧
        Numerics.skewB (2046 + 8 * s + (i + 1)) (2046 + 8 * t + (k + 1)) ≤
          Numerics.skewB (2046 + 8 * s + i') (2046 + 8 * t + k') + 1) ∧
        Numerics.skewD (2046 + 8 * s + i') (2046 + 8 * t + k') ≤
          Numerics.skewD (2046 + 8 * s + (i + 1)) (2046 + 8 * t + (k + 1)) + 1 ∧
        Numerics.skewD (2046 + 8 * s + (i + 1)) (2046 + 8 * t + (k + 1)) ≤
          Numerics.skewD (2046 + 8 * s + i') (2046 + 8 * t + k') + 1 := fun i' k' h =>
      ⟨⟨skewB_le 1 (by omega), skewB_le 1 (by omega)⟩, skewD_le 1 (by omega), skewD_le 1 (by omega)⟩
    have := beside (i + 2) (k + 1) (by omega)
    have := beside i (k + 1) (by omega)
    have := beside (i + 1) (k + 2) (by omega)
    have := beside (i + 1) k (by omega)
    simp only [around]
    iterate 7 refine congrArg₂ (fun x y : ℝ => x + y) ?_ <|
      amplitude_eq (fits _ _ _ _ (by omega) _ _ _ _ (by omega))
    exact amplitude_eq (fits _ _ _ _ (by omega) _ _ _ _ (by omega))

lemma leader_covered {n : Z4} (e : key n = top n) (nz : amp n ≠ 0) :
    Within Numerics.span n ∧ ∀ m, Step (m - n) → Covered m := by
  obtain ⟨w, nz⟩ := ite_ne_right_iff.1 nz
  --> w : Within 2048 n;  nz : Numerics.ofKey (top n) ≠ 0
  obtain ⟨a, b, c, d, l, rfl⟩ : ∃ a b c d, (a ≤ 4096 ∧ b ≤ 4096 ∧ c ≤ 4096 ∧ d ≤ 4096) ∧
      n = pt a b c d := by
    obtain ⟨a, b, c, d⟩ := n
    --> a b c d : ℤ;  e : key (a, b, c, d) = top (a, b, c, d);  nz✝ : amp (a, b, c, d) ≠ 0
    --> w : Within 2048 (a, b, c, d);  nz : Numerics.ofKey (top (a, b, c, d)) ≠ 0
    --> ⊢ ∃ a_1 b_1 c_1 d_1, (a_1 ≤ 4096 ∧ b_1 ≤ 4096 ∧ c_1 ≤ 4096 ∧ d_1 ≤ 4096) ∧ (a, b, c, d) = pt a_1 b_1 c_1 d_1
    refine ⟨(a + 2048).toNat, (b + 2048).toNat, (c + 2048).toNat, (d + 2048).toNat, ?_⟩
    --> ⊢ ((a + 2048).toNat ≤ 4096 ∧ (b + 2048).toNat ≤ 4096 ∧ (c + 2048).toNat ≤ 4096 ∧ (d + 2048).toNat ≤ 4096) ∧ (a, b, c, d) = pt (a + 2048).toNat (b + 2048).toNat (c + 2048).toNat (d + 2048).toNat
    simp only [Within, pt, Prod.mk.injEq] at w ⊢; /-> w : (-2048 ≤ a ∧ a ≤ 2048) ∧ (-2048 ≤ b ∧ b ≤ 2048) ∧ (-2048 ≤ c ∧ c ≤ 2048) ∧ -2048 ≤ d ∧ d ≤ 2048  ⊢ … ∧ a = ↑(a + 2048).toNat - 2048 ∧ b = ↑(b + 2048).toNat - 2048 ∧ c = ↑(c + 2048).toNat - 2048 ∧ d = ↑(d + 2048).toNat - 2048 -/ omega
  --> ⊢ Within (↑Numerics.span) (pt a b c d) ∧ ∀ (m : Z4), Step (m - pt a b c d) → Covered m
  have k : Numerics.key a b c d / 549755813888 = a ∧ Numerics.key a b c d / 8192 % 8192 = b ∧
      Numerics.key a b c d / 67108864 % 8192 = c ∧ Numerics.key a b c d % 8192 = d := by
    unfold Numerics.key; /-> ⊢ (a * 549755813888 + c * 67108864 + b * 8192 + d) / 549755813888 = a ∧ (a * 549755813888 + c * 67108864 + b * 8192 + d) / 8192 % 8192 = b ∧ (a * 549755813888 + c * 67108864 + b * 8192 + d) / 67108864 % 8192 = c ∧ (a * 549755813888 + c * 67108864 + b * 8192 + d) % 8192 = d -/ refine ⟨?_, ?_, ?_, ?_⟩ <;> omega
  rw [← e, ← same_key a b c d l, Numerics.ofKey, k.1, k.2.1, k.2.2.1, k.2.2.2, Numerics.kept] at nz
  obtain ⟨a0, a1, c0, c1, u, v, b0, b1, d0, d1⟩ := (ite_ne_right_iff.1 nz).1
  --> a0 : 2048 ≤ a;  a1 : a < 2046 + 8 * Numerics.rows;  c0 : 2048 ≤ c;  c1 : c < 2046 + 8 * Numerics.cols
  --> u : max (max a b) (max c d) ≤ 2048 + Numerics.span;  v : 2048 ≤ min b d + Numerics.span
  --> b0 : Numerics.least (a - 2048) (c - 2048) 0 + 1 < b + Numerics.skewB a c
  --> b1 : b + Numerics.skewB a c < Numerics.most (a - 2048) (c - 2048) 0
  --> d0 : Numerics.least (a - 2048) (c - 2048) 1 + 1 < d + Numerics.skewD a c
  --> d1 : d + Numerics.skewD a c < Numerics.most (a - 2048) (c - 2048) 1
  clear k nz e w
  --> nz : amp (pt a b c d) ≠ 0
  refine ⟨by simp only [Within, pt]; omega, ?_⟩
  --> ⊢ ∀ (m : Z4), Step (m - pt a b c d) → Covered m
  clear u v
  rintro ⟨p, q, r, z⟩ w
  --> p q r z : ℤ;  w : Step ((p, q, r, z) - pt a b c d)  ⊢ Covered (p, q, r, z)
  obtain ⟨w, one⟩ := w.bounds
  --> w : Within 1 ((p, q, r, z) - pt a b c d)
  --> one : ((p, q, r, z) - pt a b c d).1 = 0 ∧ ((p, q, r, z) - pt a b c d).2.2.1 = 0 ∨ ((p, q, r, z) - pt a b c d).2.1 = 0 ∧ ((p, q, r, z) - pt a b c d).2.2.2 = 0 ∧ (((p, q, r, z) - pt a b c d).1 = 0 ∨ ((p, q, r, z) - pt a b c d).2.2.1 = 0)
  simp only [Within, pt, Prod.mk_sub_mk] at w one
  --> w : (-1 ≤ p - (↑a - 2048) ∧ p - (↑a - 2048) ≤ 1) ∧ (-1 ≤ q - (↑b - 2048) ∧ q - (↑b - 2048) ≤ 1) ∧ (-1 ≤ r - (↑c - 2048) ∧ r - (↑c - 2048) ≤ 1) ∧ -1 ≤ z - (↑d - 2048) ∧ z - (↑d - 2048) ≤ 1
  --> one : p - (↑a - 2048) = 0 ∧ r - (↑c - 2048) = 0 ∨ q - (↑b - 2048) = 0 ∧ z - (↑d - 2048) = 0 ∧ (p - (↑a - 2048) = 0 ∨ r - (↑c - 2048) = 0)
  have eb : (b + Numerics.skewB a c : ℕ) - 2049 ≤ q + (p + r + 4096) * 181 / 256 ∧
      q + (p + r + 4096) * 181 / 256 ≤ (b + Numerics.skewB a c : ℕ) - 2047 := by
    clear b0 b1 d0 d1; unfold Numerics.skewB; /-> ⊢ ↑(b + (a + c) * 181 / 256) - 2049 ≤ q + (p + r + 4096) * 181 / 256 ∧ q + (p + r + 4096) * 181 / 256 ≤ ↑(b + (a + c) * 181 / 256) - 2047 -/ omega
  have ed : (d + Numerics.skewD a c : ℕ) - 2049 ≤ z + (r + 4096 - p) * 181 / 256 ∧
      z + (r + 4096 - p) * 181 / 256 ≤ (d + Numerics.skewD a c : ℕ) - 2047 := by
    clear b0 b1 d0 d1 eb; unfold Numerics.skewD; /-> ⊢ ↑(d + (c + 4096 - a) * 181 / 256) - 2049 ≤ z + (r + 4096 - p) * 181 / 256 ∧ z + (r + 4096 - p) * 181 / 256 ≤ ↑(d + (c + 4096 - a) * 181 / 256) - 2047 -/ omega
  clear one
  obtain ⟨s, hs⟩ : ∃ s : ℕ, s = (p + 1) / 8 := ⟨((p + 1) / 8).toNat, by omega⟩
  obtain ⟨t, ht⟩ : ∃ t : ℕ, t = (r + 1) / 8 := ⟨((r + 1) / 8).toNat, by omega⟩
  have es : s = (a - 2048) / 8 ∨ s = (a - 2048 + 2) / 8 := by omega
  have et : t = (c - 2048) / 8 ∨ t = (c - 2048 + 2) / 8 := by omega
  have bd : ∀ k, Numerics.corner s t k ≤ Numerics.least (a - 2048) (c - 2048) k ∧
      Numerics.most (a - 2048) (c - 2048) k ≤ Numerics.far s t k := fun k => by
    --> k : ℕ
    --> ⊢ Numerics.corner s t k ≤ Numerics.least (a - 2048) (c - 2048) k ∧ Numerics.most (a - 2048) (c - 2048) k ≤ Numerics.far s t k
    rw [Numerics.least, Numerics.most]
    rcases es with es | es <;> rcases et with et | et <;> simp [← es, ← et]
  have x := bd 0
  --> x : Numerics.corner s t 0 ≤ Numerics.least (a - 2048) (c - 2048) 0 ∧ Numerics.most (a - 2048) (c - 2048) 0 ≤ Numerics.far s t 0
  have y := bd 1
  --> y : Numerics.corner s t 1 ≤ Numerics.least (a - 2048) (c - 2048) 1 ∧ Numerics.most (a - 2048) (c - 2048) 1 ≤ Numerics.far s t 1
  rw [Numerics.far] at x y
  --> x : … ∧ … ≤ Numerics.corner s t 0 + Numerics.width s t 0
  --> y : … ∧ … ≤ Numerics.corner s t 1 + Numerics.width s t 1
  clear es et
  exact ⟨s, by omega, t, by omega, by simp only [mem_tile, mem_block]; /-> ⊢ (8 * ↑s - 1 ≤ p ∧ p < 8 * ↑s - 1 + ↑8) ∧ (↑(Numerics.corner s t 0) - 2047 ≤ q + (p + r + 4096) * 181 / 256 ∧ q + (p + r + 4096) * 181 / 256 < ↑(Numerics.corner s t 0) - 2047 + ↑(Numerics.width s t 0)) ∧ (8 * ↑t - 1 ≤ r ∧ r < 8 * ↑t - 1 + ↑8) ∧ ↑(Numerics.corner s t 1) - 2047 ≤ z + (r + 4096 - p) * 181 / 256 ∧ z + (r + 4096 - p) * 181 / 256 < ↑(Numerics.corner s t 1) - 2047 + ↑(Numerics.width s t 1) -/ omega⟩

lemma sum_tiles {f : Z4 → ℝ} (h : ∀ n, f n ≠ 0 → Covered n) :
    HasSum f (∑ s ∈ range Numerics.rows, ∑ t ∈ range Numerics.cols, ∑ n ∈ tileSet s t, f n) := by
  rw [← sum_product', ← sum_biUnion]
  --> ⊢ HasSum f (∑ x ∈ (range Numerics.rows ×ˢ range Numerics.cols).biUnion fun x => tileSet x.1 x.2, f x)
  · refine hasSum_sum_of_ne_finset_zero fun n hn => ?_
    --> n : Z4;  hn : n ∉ (range Numerics.rows ×ˢ range Numerics.cols).biUnion fun x => tileSet x.1 x.2
    --> ⊢ f n = 0
    by_contra nz
    --> nz : ¬f n = 0  ⊢ False
    obtain ⟨s, hs, t, ht, m⟩ := h n nz
    --> s : ℕ;  hs : s < Numerics.rows;  t : ℕ;  ht : t < Numerics.cols;  m : n ∈ tileSet s t
    exact hn (mem_biUnion.2 ⟨(s, t), by simp [hs, ht], m⟩)
  --> ⊢ (↑(range Numerics.rows ×ˢ range Numerics.cols)).PairwiseDisjoint fun x => tileSet x.1 x.2
  · rintro ⟨s, t⟩ - ⟨s', t'⟩ - ne
    --> s t s' t' : ℕ;  ne : (s, t) ≠ (s', t')
    --> ⊢ Function.onFun Disjoint (fun x => tileSet x.1 x.2) (s, t) (s', t')
    refine disjoint_left.2 fun n a b => ne ?_
    --> n : Z4;  a : n ∈ (fun x => tileSet x.1 x.2) (s, t);  b : n ∈ (fun x => tileSet x.1 x.2) (s', t')
    --> ⊢ (s, t) = (s', t')
    simp only [mem_tile, mem_block, Prod.mk.injEq] at a b ⊢; /-> ⊢ s = s' ∧ t = t' -/ omega

lemma cover_sum {f : Z4 → ℝ} (h : Symm f) (z : ∀ n, amp n = 0 → f n = 0) {S : Finset Z4}
    (supp : ∀ n, amp n ≠ 0 → n ∈ S) : ∑ n ∈ S, f n =
    16 * ∑ s ∈ range Numerics.rows, ∑ t ∈ range Numerics.cols, ∑ n ∈ tileSet s t, f n * weight n := by
  refine (hasSum_sum_of_ne_finset_zero fun n hn => z n (not_not.1 (mt (supp n) hn))).unique
    (fold h (sum_tiles fun n nz => ?_))
  --> n : Z4;  nz : f n * weight n ≠ 0  ⊢ Covered n
  have e : key n = top n := by by_contra e; /-> e : ¬key n = top n  ⊢ False -/ simp [weight, lead, e] at nz
  exact (leader_covered e (mt (z n) (left_ne_zero_of_mul nz))).2 n (by simp [Step])

def heavy (n : Z4) : ℝ := if speed mom n ≤ 13.35 then 1 else 4096

lemma le_heavy (n : Z4) : |amp n| ≤ |amp n| * heavy n :=
  le_mul_of_one_le_right (abs_nonneg _) (by rw [heavy]; /-> ⊢ 1 ≤ if speed mom n ≤ 13.35 then 1 else 4096 -/ split_ifs <;> norm_num)

lemma allowed_le (facts : Facts) (i) : 0 < Numerics.allowed i ∧ Numerics.allowed i ≤ Numerics.tolerance := by
  obtain ⟨-, pos, le, -⟩ := facts.1
  --> pos : 0 < Numerics.nearTolerance;  le : Numerics.nearTolerance ≤ Numerics.tolerance
  rw [Numerics.allowed]
  --> ⊢ 0 < min (|Numerics.limit i| + 1) (if i < 34 then Numerics.nearTolerance else Numerics.tolerance) ∧ min (|Numerics.limit i| + 1) (if i < 34 then Numerics.nearTolerance else Numerics.tolerance) ≤ Numerics.tolerance
  refine ⟨lt_min (by positivity) ?_, (min_le_right _ _).trans ?_⟩ <;> split_ifs <;> linarith

lemma tile_facts (facts : Facts) {s t : ℕ} (hs : s < Numerics.rows) (ht : t < Numerics.cols) :
    ∑ n ∈ tileSet s t, |amp n| * heavy n * weight n ≤ Numerics.mass s t ∧
      (∀ n ∈ tileSet s t, |res n| ≤ Numerics.allowed (ringOf n)) ∧
      ∑ n ∈ tileSet s t, amp n * res n * weight n = Numerics.tile s t := by
  have al := allowed_le facts
  --> al : ∀ (i : ℕ), 0 < Numerics.allowed i ∧ Numerics.allowed i ≤ Numerics.tolerance
  have tol := (al 0).1.le.trans (al 0).2
  --> tol : 0 ≤ Numerics.tolerance
  obtain ⟨-, ⟨rows, cols, far⟩, -, -, lt, -⟩ := facts
  --> rows : Numerics.rows ≤ 250;  cols : Numerics.cols ≤ 250
  --> far : ∀ s < Numerics.rows, ∀ t < Numerics.cols, Numerics.skewB (2055 + 8 * s) (2055 + 8 * t) ≤ Numerics.corner s t 0 ∧ Numerics.far s t 0 < 4096 + Numerics.skewB (2046 + 8 * s) (2046 + 8 * t) ∧ Numerics.skewD (2046 + 8 * s) (2055 + 8 * t) ≤ Numerics.corner s t 1 ∧ Numerics.far s t 1 < 4096 + Numerics.skewD (2055 + 8 * s) (2046 + 8 * t)
  --> lt : ∀ s < Numerics.rows, ∀ t < Numerics.cols, Numerics.tile s t + Numerics.tolerance * Numerics.mass s t < Numerics.penalty
  have lt := lt s hs t ht
  --> lt : Numerics.tile s t + Numerics.tolerance * Numerics.mass s t < Numerics.penalty
  rw [tile_eq (fun i => (al i).1) (by omega) (by omega) (far s hs t ht)] at lt ⊢
  --> lt : (if (∑ n ∈ tileSet s t, |amp n| * weight n / if ringOf n < 16 then 1 else Numerics.light) ≤ Numerics.mass s t then ∑ n ∈ tileSet s t, if |res n| < Numerics.allowed (ringOf n) then amp n * res n * weight n else Numerics.penalty else Numerics.penalty) + … < Numerics.penalty
  --> ⊢ … ∧ … ∧ … = if (∑ n ∈ tileSet s t, |amp n| * weight n / if ringOf n < 16 then 1 else Numerics.light) ≤ Numerics.mass s t then ∑ n ∈ tileSet s t, if |res n| < Numerics.allowed (ringOf n) then amp n * res n * weight n else Numerics.penalty else Numerics.penalty
  have m0 : 0 ≤ Numerics.mass s t := by rw [Numerics.mass]; /-> ⊢ 0 ≤ |Numerics.massShare s t| * 2 ^ Numerics.massScale s t -/ positivity
  have w0 : ∀ n, 0 ≤ weight n := fun n => by rw [weight]; /-> n : Z4  ⊢ 0 ≤ (↑(lead n * leads n))⁻¹ -/ positivity
  have p0 : 0 ≤ Numerics.penalty := by rw [Numerics.penalty]; /-> ⊢ 0 ≤ Numerics.one * Numerics.one -/ exact mul_self_nonneg _
  split_ifs at lt ⊢ with le
  swap
  --> le : ¬(∑ n ∈ tileSet s t, |amp n| * weight n / if ringOf n < 16 then 1 else Numerics.light) ≤ Numerics.mass s t
  --> lt : Numerics.penalty + Numerics.tolerance * Numerics.mass s t < Numerics.penalty
  --> ⊢ … ∧ … ∧ … = Numerics.penalty
  · linarith [mul_nonneg tol m0]
  --> le : (∑ n ∈ tileSet s t, |amp n| * weight n / if ringOf n < 16 then 1 else Numerics.light) ≤ Numerics.mass s t
  --> lt : (∑ n ∈ tileSet s t, …) + … < Numerics.penalty
  --> ⊢ ∑ n ∈ tileSet s t, |amp n| * heavy n * weight n ≤ Numerics.mass s t ∧ (∀ n ∈ tileSet s t, |res n| ≤ Numerics.allowed (ringOf n)) ∧ ∑ n ∈ tileSet s t, amp n * res n * weight n = ∑ n ∈ tileSet s t, if |res n| < Numerics.allowed (ringOf n) then amp n * res n * weight n else Numerics.penalty
  have le : ∑ n ∈ tileSet s t, |amp n| * heavy n * weight n ≤ Numerics.mass s t := by
    refine (sum_le_sum fun n hn => ?_).trans le
    --> n : Z4;  hn : n ∈ tileSet s t
    --> ⊢ |amp n| * heavy n * weight n ≤ |amp n| * weight n / if ringOf n < 16 then 1 else Numerics.light
    have p := mul_nonneg (abs_nonneg (amp n)) (w0 n)
    --> p : 0 ≤ |amp n| * weight n
    rw [heavy, Numerics.light]
    --> ⊢ (|amp n| * if speed mom n ≤ 13.35 then 1 else 4096) * weight n ≤ |amp n| * weight n / if ringOf n < 16 then 1 else 1 / 4096
    by_cases slow : ringOf n < 16
    --> slow : ringOf n < 16
    · have a : (ringOf n : ℝ) ≤ 15 := by exact_mod_cast Nat.le_of_lt_succ slow
      have b : √(8 * ringOf n + 2) ≤ 11.05 := Real.sqrt_le_iff.2 ⟨by norm_num, by linarith⟩
      have c := (abs_le.1 (ring_speed (by omega) (by omega) hn)).2
      --> c : speed mom n - √(8 * ↑(ringOf n) + 2) ≤ 2.3
      rw [if_pos slow, if_pos (by linarith)]; /-> ⊢ |amp n| * 1 * weight n ≤ |amp n| * weight n / 1 -/ linarith
    --> slow : ¬ringOf n < 16
    · rw [if_neg slow]; /-> ⊢ (|amp n| * if speed mom n ≤ 13.35 then 1 else 4096) * weight n ≤ |amp n| * weight n / (1 / 4096) -/ split_ifs <;> linarith
  have t0 := fun n => mul_nonneg tol (mul_nonneg ((abs_nonneg _).trans (le_heavy n)) (w0 n))
  --> t0 : ∀ (n : Z4), 0 ≤ Numerics.tolerance * (|amp n| * heavy n * weight n)
  have ok : ∀ n ∈ tileSet s t, |res n| < Numerics.allowed (ringOf n) := fun n hn => by
    --> n : Z4;  hn : n ∈ tileSet s t  ⊢ |res n| < Numerics.allowed (ringOf n)
    by_contra h
    --> h : ¬|res n| < Numerics.allowed (ringOf n)  ⊢ False
    have := single_le_sum (f := fun n => (if |res n| < Numerics.allowed (ringOf n) then
      amp n * res n * weight n else Numerics.penalty) +
        Numerics.tolerance * (|amp n| * heavy n * weight n))
      (fun n _ => by
        --> hn : n✝ ∈ tileSet s t;  h : ¬|res n✝| < Numerics.allowed (ringOf n✝)
        --> ⊢ 0 ≤ (if |res n| < Numerics.allowed (ringOf n) then amp n * res n * weight n else Numerics.penalty) + Numerics.tolerance * (|amp n| * heavy n * weight n)
        split_ifs with h
        --> h : |res n| < Numerics.allowed (ringOf n)
        --> ⊢ 0 ≤ amp n * res n * weight n + Numerics.tolerance * (|amp n| * heavy n * weight n)
        · have := mul_le_mul (h.le.trans (al _).2) (le_heavy n) (abs_nonneg _) tol
          --> this : |res n| * |amp n| ≤ Numerics.tolerance * (|amp n| * heavy n)
          rw [← abs_mul] at this
          --> this : |res n * amp n| ≤ Numerics.tolerance * (|amp n| * heavy n)
          linarith [mul_le_mul_of_nonneg_right (abs_le.1 this).1 (w0 n)]
        --> h : ¬|res n| < Numerics.allowed (ringOf n)
        --> ⊢ 0 ≤ Numerics.penalty + Numerics.tolerance * (|amp n| * heavy n * weight n)
        · exact add_nonneg p0 (t0 n)) hn
    --> this : (if |res n| < Numerics.allowed (ringOf n) then amp n * res n * weight n else Numerics.penalty) + Numerics.tolerance * (|amp n| * heavy n * weight n) ≤ ∑ x ∈ tileSet s t, ((if |res x| < Numerics.allowed (ringOf x) then amp x * res x * weight x else Numerics.penalty) + Numerics.tolerance * (|amp x| * heavy x * weight x))
    rw [if_neg h, sum_add_distrib, ← mul_sum] at this
    --> this : Numerics.penalty + … ≤ (∑ x ∈ tileSet s t, if … then amp x * res x * weight x else Numerics.penalty) + Numerics.tolerance * ∑ i ∈ tileSet s t, |amp i| * heavy i * weight i
    linarith [t0 n, mul_le_mul_of_nonneg_left le tol]
  exact ⟨le, fun n hn => (ok n hn).le, sum_congr rfl fun n hn => (if_pos (ok n hn)).symm⟩

def cost (n : Z4) : ℝ :=
  if Numerics.nearTolerance < |res n| then (res n / (speed mom n - 13.35)) ^ 2 else 0

lemma covered_facts (facts : Facts) {n : Z4} (h : Covered n) :
    (|res n| ≤ Numerics.tolerance ∧ (Numerics.nearTolerance < |res n| → 13.35 < speed mom n)) ∧
      cost n ≤ Numerics.cost (ringOf n) := by
  obtain ⟨s, hs, t, ht, h⟩ := h
  --> s : ℕ;  hs : s < Numerics.rows;  t : ℕ;  ht : t < Numerics.cols;  h : n ∈ tileSet s t
  have le := (tile_facts facts hs ht).2.1 n h
  --> le : |res n| ≤ Numerics.allowed (ringOf n)
  have k := (abs_le.1 (ring_speed (hs.trans_le facts.2.1.1) (ht.trans_le facts.2.1.2.1) h)).1
  --> k : -2.3 ≤ speed mom n - √(8 * ↑(ringOf n) + 2)
  generalize ringOf n = i at le k
  --> i : ℕ;  le : |res n| ≤ Numerics.allowed i;  k : -2.3 ≤ speed mom n - √(8 * ↑i + 2)
  --> ⊢ … ∧ cost n ≤ Numerics.cost i
  have big : Numerics.nearTolerance < |res n| → ¬i < 34 ∧ 15.65 < √(8 * i + 2) := fun lt => by
    --> lt : Numerics.nearTolerance < |res n|  ⊢ ¬i < 34 ∧ 15.65 < √(8 * ↑i + 2)
    have a : ¬i < 34 := fun a => by
      --> a : i < 34  ⊢ False
      rw [Numerics.allowed, if_pos a] at le; /-> le : |res n| ≤ min (|Numerics.limit i| + 1) Numerics.nearTolerance -/ exact lt.not_ge (le.trans (min_le_right _ _))
    have b : (34 : ℝ) ≤ i := by exact_mod_cast not_lt.1 a
    exact ⟨a, Real.lt_sqrt_of_sq_lt (by linarith)⟩
  refine ⟨⟨le.trans (allowed_le facts i).2, fun lt => by linarith [(big lt).2]⟩, ?_⟩
  --> ⊢ cost n ≤ Numerics.cost i
  rw [cost, Numerics.cost]
  --> ⊢ (if Numerics.nearTolerance < |res n| then (res n / (speed mom n - 13.35)) ^ 2 else 0) ≤ if i < 34 then 0 else (Numerics.allowed i / (√↑(8 * i + 2) - 15.65)) ^ 2
  by_cases lt : Numerics.nearTolerance < |res n|
  --> lt : Numerics.nearTolerance < |res n|
  · have p := sub_pos.2 (big lt).2
    --> p : 0 < √(8 * ↑i + 2) - 15.65
    rw [if_pos lt, if_neg (big lt).1, div_pow, div_pow, ← sq_abs (res n)]
    --> ⊢ |res n| ^ 2 / (speed mom n - 13.35) ^ 2 ≤ Numerics.allowed i ^ 2 / (√↑(8 * i + 2) - 15.65) ^ 2
    push_cast
    --> ⊢ |res n| ^ 2 / (speed mom n - 13.35) ^ 2 ≤ Numerics.allowed i ^ 2 / (√(8 * ↑i + 2) - 15.65) ^ 2
    gcongr ?_ ^ 2 / ?_ ^ 2
    --> ⊢ √(8 * ↑i + 2) - 15.65 ≤ speed mom n - 13.35
    linarith
  --> lt : ¬Numerics.nearTolerance < |res n|
  · rw [if_neg lt]; /-> ⊢ 0 ≤ if i < 34 then 0 else (Numerics.allowed i / (√↑(8 * i + 2) - 15.65)) ^ 2 -/ positivity

lemma close (n v : Z4) (w : Step v) (nz : amp (n + v) ≠ 0) : n ∈ cube (Numerics.span + 1) ∧
    ∀ P : Z4 → Prop, Symm P → (∀ m, Covered m → P m) → P n := by
  constructor
  --> ⊢ n ∈ cube (Numerics.span + 1)
  · have a := by_leader (P := fun n => amp n ≠ 0 → Within Numerics.span n)
      (fun n => by rw [amp_symm.1, (within_symm _).1]; /-> nz : amp (n✝ + v) ≠ 0  ⊢ (amp n ≠ 0 → Within (↑Numerics.span) n) → amp n ≠ 0 → Within (↑Numerics.span) n -/ exact id)
      (fun n => by rw [amp_symm.2, (within_symm _).2]; exact id)
      (fun n e nz => (leader_covered e nz).1) _ nz
    --> a : Within (↑Numerics.span) (n + v)
    replace w := w.bounds.1
    --> w : Within 1 v
    simp only [mem_cube, Within, Prod.fst_add, Prod.snd_add] at a w ⊢; omega
  --> ⊢ ∀ (P : Z4 → Prop), Symm P → (∀ (m : Z4), Covered m → P m) → P n
  · intro P s c
    --> P : Z4 → Prop;  s : Symm P;  c : ∀ (m : Z4), Covered m → P m
    refine by_leader (P := fun n => amp n ≠ 0 → ∀ m, Step (m - n) → P m) (fun n h nz m w => ?_)
      (fun n h nz m w => ?_) (fun n e nz m w => c m ((leader_covered e nz).2 m w)) _ nz n
      (by rwa [sub_add_cancel_left, step_symm.even])
    --> nz✝ : amp (n✝ + v) ≠ 0;  h : amp (rot n) ≠ 0 → ∀ (m : Z4), Step (m - rot n) → P m;  nz : amp n ≠ 0
    --> m : Z4;  w : Step (m - n)  ⊢ P m
    · refine s.1 m ▸ h (by rwa [amp_symm.1]) _ ?_
      --> ⊢ Step (rot m - rot n)
      rwa [show rot m - rot n = rot (m - n) by simp [rot, neg_add_eq_sub], step_symm.1]
    --> nz✝ : amp (n✝ + v) ≠ 0;  h : amp (mirror n) ≠ 0 → ∀ (m : Z4), Step (m - mirror n) → P m
    --> nz : amp n ≠ 0;  m : Z4;  w : Step (m - n)  ⊢ P m
    · refine s.2 m ▸ h (by rwa [amp_symm.2]) _ ?_
      --> ⊢ Step (mirror m - mirror n)
      rwa [show mirror m - mirror n = mirror (m - n) by simp [mirror, neg_add_eq_sub], step_symm.2]

lemma step_beam (j) : Step (beam j) := by unfold beam; /-> ⊢ Step (match j with | 0 => (1, 0, 0, 0) | 1 => (0, 1, 0, 0) | 2 => (0, 0, 1, 0) | x => (0, 0, 0, 1)) -/ split <;> simp [Step]
lemma step_back (j) : Step (-beam j) := by rw [step_symm.even]; /-> ⊢ Step (beam j) -/ exact step_beam j

/-- The tiles meet every orbit that has a residual. -/
lemma by_cover {P : Z4 → Prop} (s : Symm P) (c : ∀ m, Covered m → P m) (z : ∀ n, res n = 0 → P n)
    (n) : P n := by
  by_contra h
  --> h : ¬P n  ⊢ False
  have a : ∀ v, Step v → amp (n + v) = 0 := fun v w => not_not.1 fun nz => h ((close n v w nz).2 P s c)
  have b : amp n = 0 := by simpa using a 0 (by simp [Step])
  refine h (z n (mul_left_cancel₀ hop_pos.ne' ?_))
  --> ⊢ Numerics.hop * res n = Numerics.hop * 0
  rw [← resid_eq]; /-> ⊢ resid mom beam Numerics.energy amp n = Numerics.hop * 0 -/ simp [resid, b, a _ (step_beam _), a _ (step_back _)]

open Classical in
lemma cost_le (facts : Facts) (S : Finset Z4) : ∑ n ∈ S, cost n ≤ Numerics.fastCost := by
  obtain ⟨f, e⟩ : ∃ f : Z4 → ℝ, ∀ n, f n = if Covered n then Numerics.cost (ringOf n) else 0 :=
    ⟨_, fun _ => rfl⟩
  have f0 : ∀ n, 0 ≤ f n := fun n => by rw [e, Numerics.cost]; /-> n : Z4  ⊢ 0 ≤ if Covered n then if ringOf n < 34 then 0 else (Numerics.allowed (ringOf n) / (√↑(8 * ringOf n + 2) - 15.65)) ^ 2 else 0 -/ positivity
  have step : ∀ g (u : Z4 → ℝ), (∀ n, f n ≤ u n) → ∀ n, f n ≤ pair (· + ·) g u n := fun g u h n =>
    le_add_of_le_of_nonneg (h n) ((f0 _).trans (h _))
  have le : ∀ n, f n ≤ orbit (· + ·) f n := step _ _ (step _ _ (step _ _ (step _ _ fun _ => le_rfl)))
  have sy := @orbit_symm ℝ (· + ·) ⟨add_assoc⟩ ⟨add_comm⟩ f
  --> sy : Symm (orbit (fun x1 x2 => x1 + x2) f)
  have all : ∀ n, cost n ≤ orbit (· + ·) f n := by_cover
    ⟨fun n => by simp only [cost, res_symm.1, speed_symm.1, sy.1],
      fun n => by simp only [cost, res_symm.2, speed_symm.2, sy.2]⟩
    (fun n c => le_trans (by rw [e, if_pos c]; exact (covered_facts facts c).2) (le n))
    fun n z => le_trans (by simp [cost, z, f0]) (le n)
  refine (sum_le_sum fun n _ => all n).trans <| (sum_le_hasSum S (fun n _ => (f0 n).trans (le n))
    (sum_orbit (sum_tiles fun n nz => (ite_ne_right_iff.1 (e n ▸ nz)).1))).trans_eq ?_
  --> ⊢ 16 * ∑ s ∈ range Numerics.rows, ∑ t ∈ range Numerics.cols, ∑ n ∈ tileSet s t, f n = Numerics.fastCost
  rw [Numerics.fastCost, mul_sum, mul_sum]
  --> ⊢ ∑ i ∈ range Numerics.rows, 16 * ∑ t ∈ range Numerics.cols, ∑ n ∈ tileSet i t, f n = ∑ i ∈ range Numerics.rows, 1024 * ∑ t ∈ range Numerics.cols, ∑ j ∈ range (Numerics.width i t 0), ∑ l ∈ range (Numerics.width i t 1), Numerics.cost (Numerics.ring (Numerics.corner i t 0 + (j + 1)) (Numerics.corner i t 1 + (l + 1)))
  refine sum_congr rfl fun s hs => ?_
  --> s : ℕ;  hs : s ∈ range Numerics.rows
  --> ⊢ 16 * ∑ t ∈ range Numerics.cols, ∑ n ∈ tileSet s t, f n = 1024 * ∑ t ∈ range Numerics.cols, ∑ j ∈ range (Numerics.width s t 0), ∑ l ∈ range (Numerics.width s t 1), Numerics.cost (Numerics.ring (Numerics.corner s t 0 + (j + 1)) (Numerics.corner s t 1 + (l + 1)))
  rw [mul_sum, mul_sum]
  --> ⊢ ∑ i ∈ range Numerics.cols, 16 * ∑ n ∈ tileSet s i, f n = ∑ i ∈ range Numerics.cols, 1024 * ∑ j ∈ range (Numerics.width s i 0), ∑ l ∈ range (Numerics.width s i 1), Numerics.cost (Numerics.ring (Numerics.corner s i 0 + (j + 1)) (Numerics.corner s i 1 + (l + 1)))
  refine sum_congr rfl fun t ht => ?_
  --> t : ℕ;  ht : t ∈ range Numerics.cols
  --> ⊢ 16 * ∑ n ∈ tileSet s t, f n = 1024 * ∑ j ∈ range (Numerics.width s t 0), ∑ l ∈ range (Numerics.width s t 1), Numerics.cost (Numerics.ring (Numerics.corner s t 0 + (j + 1)) (Numerics.corner s t 1 + (l + 1)))
  rw [sum_congr rfl fun n hn => (e n).trans (if_pos ⟨s, mem_range.1 hs, t, mem_range.1 ht, hn⟩)]
  --> ⊢ 16 * ∑ n ∈ tileSet s t, Numerics.cost (ringOf n) = …
  have e : ∀ b j : ℕ, ((b : ℤ) - 2047 + j + 2048).toNat = b + (j + 1) := by omega
  simp only [tileSet, sum_map, sum_block, Equiv.coe_toEmbedding, shear, Equiv.coe_fn_mk, ringOf_def,
    sub_add_cancel, e, sum_const, card_range, nsmul_eq_mul, ← mul_sum]
  --> ⊢ 16 * (↑8 * (↑8 * ∑ i ∈ range (Numerics.width s t 0), ∑ i_1 ∈ range (Numerics.width s t 1), Numerics.cost (Numerics.ring (Numerics.corner s t 0 + (i + 1)) (Numerics.corner s t 1 + (i_1 + 1))))) = …
  push_cast; /-> ⊢ 16 * (8 * (8 * …)) = … -/ ring

def head (n : Z4) : ℝ := if n ∈ cube (Numerics.reach + 1) then amp n else 0

lemma head_eq (hr : Numerics.reach ≤ 100) {a b c d : ℕ} {p q r s : ℤ}
    (h : p = a - 3 * Numerics.reach - 1 ∧ q = b - 3 * Numerics.reach - 1 ∧
      r = c - 3 * Numerics.reach - 1 ∧ s = d - 3 * Numerics.reach - 1) :
    Numerics.head a b c d = head (p, q, r, s) := by
  rw [Numerics.head, head]
  --> ⊢ (if 2 * Numerics.reach ≤ min (min a b) (min c d) ∧ max (max a b) (max c d) < Numerics.side then Numerics.amplitude (a + 2047 - 3 * Numerics.reach) (b + 2047 - 3 * Numerics.reach) (c + 2047 - 3 * Numerics.reach) (d + 2047 - 3 * Numerics.reach) else 0) = if (p, q, r, s) ∈ cube (Numerics.reach + 1) then amp (p, q, r, s) else 0
  refine if_ctx_congr ?_ (fun w => amplitude_eq ?_) fun _ => rfl
  --> ⊢ 2 * Numerics.reach ≤ min (min a b) (min c d) ∧ max (max a b) (max c d) < Numerics.side ↔ (p, q, r, s) ∈ cube (Numerics.reach + 1)
  · simp only [mem_cube, Within, Numerics.side, le_min_iff, max_lt_iff]; omega
  --> w : (p, q, r, s) ∈ cube (Numerics.reach + 1)
  --> ⊢ Shifted (a + 2047 - 3 * Numerics.reach) (b + 2047 - 3 * Numerics.reach) (c + 2047 - 3 * Numerics.reach) (d + 2047 - 3 * Numerics.reach) p q r s
  · simp only [mem_cube, Within] at w; unfold Shifted; omega

lemma minimum_le (facts : Facts) {S : Finset Z4} (supp : ∀ n, amp n ≠ 0 → n ∈ S)
    (hM : ∑ n ∈ S, |amp n| ≤ Numerics.total) (x) : Numerics.minimum ≤ |wave mom S amp x| := by
  obtain ⟨-, -, ⟨hr, sh⟩, ⟨pos, -⟩, -⟩ := facts
  --> hr : Numerics.reach ≤ 100
  --> sh : ∀ i < Numerics.terms, ∀ k < 4, Numerics.shift i k ≤ 2 * Numerics.reach
  --> pos : 0 < Numerics.inverseMass
  have hs : ∀ n, head n ≠ 0 → Within (Numerics.reach + 1 : ℕ) n ∧ n ∈ S := fun n h =>
    ⟨mem_cube.1 (ite_ne_right_iff.1 h).1, supp n (ite_ne_right_iff.1 h).2⟩
  have a := away mom (S := S) (c := head) (T := block (-2 * Numerics.reach - 1)
    (-2 * Numerics.reach - 1) (-2 * Numerics.reach - 1) (-2 * Numerics.reach - 1)
    Numerics.side Numerics.side Numerics.side Numerics.side)
    (fun n => if_congr (by rw [mem_cube, mem_cube, (within_symm _).even]) (amp_symm.even n) rfl)
    (fun n h => (hs n h).2) (range Numerics.terms) Numerics.inverse
    (fun i => (Numerics.shift i 0 - Numerics.reach, Numerics.shift i 1 - Numerics.reach,
      Numerics.shift i 2 - Numerics.reach, Numerics.shift i 3 - Numerics.reach))
    (fun i hi n h => by
      --> i : ℕ;  hi : i ∈ range Numerics.terms;  n : Z4
      --> h : head (n + (↑(Numerics.shift i 0) - ↑Numerics.reach, ↑(Numerics.shift i 1) - ↑Numerics.reach, ↑(Numerics.shift i 2) - ↑Numerics.reach, ↑(Numerics.shift i 3) - ↑Numerics.reach)) ≠ 0
      --> ⊢ n ∈ block (-2 * ↑Numerics.reach - 1) (-2 * ↑Numerics.reach - 1) (-2 * ↑Numerics.reach - 1) (-2 * ↑Numerics.reach - 1) Numerics.side Numerics.side Numerics.side Numerics.side
      have w := (hs _ h).1
      --> w : Within (↑(Numerics.reach + 1)) (n + (↑(Numerics.shift i 0) - ↑Numerics.reach, ↑(Numerics.shift i 1) - ↑Numerics.reach, ↑(Numerics.shift i 2) - ↑Numerics.reach, ↑(Numerics.shift i 3) - ↑Numerics.reach))
      have sh := sh i (mem_range.1 hi)
      --> sh : ∀ k < 4, Numerics.shift i k ≤ 2 * Numerics.reach
      have := sh 0; have := sh 1; have := sh 2; have := sh 3
      --> this✝² : 0 < 4 → Numerics.shift i 0 ≤ 2 * Numerics.reach
      --> this✝¹ : 1 < 4 → Numerics.shift i 1 ≤ 2 * Numerics.reach
      --> this✝ : 2 < 4 → Numerics.shift i 2 ≤ 2 * Numerics.reach
      --> this : 3 < 4 → Numerics.shift i 3 ≤ 2 * Numerics.reach
      simp only [Within, mem_block, Numerics.side, Prod.fst_add, Prod.snd_add] at w ⊢; /-> ⊢ (-2 * ↑Numerics.reach - 1 ≤ n.1 ∧ n.1 < -2 * ↑Numerics.reach - 1 + ↑(4 * Numerics.reach + 3)) ∧ (-2 * ↑Numerics.reach - 1 ≤ n.2.1 ∧ n.2.1 < -2 * ↑Numerics.reach - 1 + ↑(4 * Numerics.reach + 3)) ∧ (-2 * ↑Numerics.reach - 1 ≤ n.2.2.1 ∧ n.2.2.1 < -2 * ↑Numerics.reach - 1 + ↑(4 * Numerics.reach + 3)) ∧ -2 * ↑Numerics.reach - 1 ≤ n.2.2.2 ∧ n.2.2.2 < -2 * ↑Numerics.reach - 1 + ↑(4 * Numerics.reach + 3) -/ omega)
    (by simp only [mem_block, Numerics.side, Prod.fst_zero, Prod.snd_zero]; omega) Numerics.one x
  have a : Numerics.one - Numerics.defect ≤ |wave mom S head x| * Numerics.inverseMass := by
    rw [Numerics.inverseMass]
    --> ⊢ Numerics.one - Numerics.defect ≤ |wave mom S head x| * ∑ i ∈ range Numerics.terms, |Numerics.inverse i|
    refine le_trans (le_of_eq (congrArg _ ?_)) a
    rw [Numerics.defect, sum_block]
    refine sum_congr rfl fun b _ => sum_congr rfl fun d _ => sum_congr rfl fun a _ =>
      sum_congr rfl fun c _ => congrArg₂ (fun x y : ℝ => |x - y|)
        (sum_congr rfl fun i _ => congrArg _ ?_) (if_congr ?_ rfl rfl)
    --> b : ℕ;  x✝⁴ : b ∈ range Numerics.side;  d : ℕ;  x✝³ : d ∈ range Numerics.side;  a : ℕ
    --> x✝² : a ∈ range Numerics.side;  c : ℕ;  x✝¹ : c ∈ range Numerics.side;  i : ℕ
    --> x✝ : i ∈ range Numerics.terms
    --> ⊢ Numerics.head (a + Numerics.shift i 0) (b + Numerics.shift i 1) (c + Numerics.shift i 2) (d + Numerics.shift i 3) = head ((-2 * ↑Numerics.reach - 1 + ↑a, -2 * ↑Numerics.reach - 1 + ↑b, -2 * ↑Numerics.reach - 1 + ↑c, -2 * ↑Numerics.reach - 1 + ↑d) + (↑(Numerics.shift i 0) - ↑Numerics.reach, ↑(Numerics.shift i 1) - ↑Numerics.reach, ↑(Numerics.shift i 2) - ↑Numerics.reach, ↑(Numerics.shift i 3) - ↑Numerics.reach))
    · simp only [Prod.mk_add_mk]; /-> ⊢ … = head (-2 * ↑Numerics.reach - 1 + ↑a + (↑(Numerics.shift i 0) - ↑Numerics.reach), -2 * ↑Numerics.reach - 1 + ↑b + (↑(Numerics.shift i 1) - ↑Numerics.reach), -2 * ↑Numerics.reach - 1 + ↑c + (↑(Numerics.shift i 2) - ↑Numerics.reach), -2 * ↑Numerics.reach - 1 + ↑d + (↑(Numerics.shift i 3) - ↑Numerics.reach)) -/ exact head_eq hr (by omega)
    --> b : ℕ;  x✝³ : b ∈ range Numerics.side;  d : ℕ;  x✝² : d ∈ range Numerics.side;  a : ℕ
    --> x✝¹ : a ∈ range Numerics.side;  c : ℕ;  x✝ : c ∈ range Numerics.side
    --> ⊢ a = 2 * Numerics.reach + 1 ∧ b = a ∧ c = a ∧ d = a ↔ (-2 * ↑Numerics.reach - 1 + ↑a, -2 * ↑Numerics.reach - 1 + ↑b, -2 * ↑Numerics.reach - 1 + ↑c, -2 * ↑Numerics.reach - 1 + ↑d) = 0
    · simp only [Prod.mk_eq_zero]; /-> ⊢ … ↔ -2 * ↑Numerics.reach - 1 + ↑a = 0 ∧ -2 * ↑Numerics.reach - 1 + ↑b = 0 ∧ -2 * ↑Numerics.reach - 1 + ↑c = 0 ∧ -2 * ↑Numerics.reach - 1 + ↑d = 0 -/ omega
  have b : Numerics.headMass ≤ ∑ n ∈ S, |head n| := by
    refine le_trans (le_of_eq ?_) (sum_le_hasSum (block (-3 * Numerics.reach - 1)
      (-3 * Numerics.reach - 1) (-3 * Numerics.reach - 1) (-3 * Numerics.reach - 1)
      Numerics.side Numerics.side Numerics.side Numerics.side) (fun _ _ => abs_nonneg _)
      (hasSum_sum_of_ne_finset_zero (L := .unconditional _) fun n hn =>
        abs_eq_zero.2 (not_not.1 fun h => hn (hs n h).2)))
    --> ⊢ Numerics.headMass = ∑ i ∈ block (-3 * ↑Numerics.reach - 1) (-3 * ↑Numerics.reach - 1) (-3 * ↑Numerics.reach - 1) (-3 * ↑Numerics.reach - 1) Numerics.side Numerics.side Numerics.side Numerics.side, |head i|
    rw [Numerics.headMass, sum_block]
    --> ⊢ ∑ b ∈ range Numerics.side, ∑ d ∈ range Numerics.side, ∑ a ∈ range Numerics.side, ∑ c ∈ range Numerics.side, |Numerics.head a b c d| = ∑ j ∈ range Numerics.side, ∑ l ∈ range Numerics.side, ∑ i ∈ range Numerics.side, ∑ k ∈ range Numerics.side, |head (-3 * ↑Numerics.reach - 1 + ↑i, -3 * ↑Numerics.reach - 1 + ↑j, -3 * ↑Numerics.reach - 1 + ↑k, -3 * ↑Numerics.reach - 1 + ↑l)|
    exact sum_congr rfl fun b _ => sum_congr rfl fun d _ => sum_congr rfl fun a _ =>
      sum_congr rfl fun c _ => congrArg abs (head_eq hr (by omega))
  have c := abs_wave mom S (fun n => head n - amp n) x
  --> c : |wave mom S (fun n => head n - amp n) x| ≤ ∑ n ∈ S, |head n - amp n|
  have e : ∀ n, |head n - amp n| = |amp n| - |head n| := fun n => by
    --> n : Z4  ⊢ |head n - amp n| = |amp n| - |head n|
    rw [head]; /-> ⊢ |(if n ∈ cube (Numerics.reach + 1) then amp n else 0) - amp n| = |amp n| - |if n ∈ cube (Numerics.reach + 1) then amp n else 0| -/ split_ifs <;> simp
  simp only [e, wave, sub_mul, sum_sub_distrib] at c
  --> c : |∑ x_1 ∈ S, head x_1 * Real.cos (ph mom x_1 x) - ∑ x_1 ∈ S, amp x_1 * Real.cos (ph mom x_1 x)| ≤ ∑ x ∈ S, |amp x| - ∑ x ∈ S, |head x|
  rw [← wave, ← wave] at c
  --> c : |wave mom S head x - wave mom S amp x| ≤ ∑ x ∈ S, |amp x| - ∑ x ∈ S, |head x|
  rw [Numerics.minimum]
  --> ⊢ (Numerics.one - Numerics.defect) / Numerics.inverseMass - (Numerics.total - Numerics.headMass) ≤ |wave mom S amp x|
  linarith [(div_le_iff₀ pos).2 a, abs_sub_abs_le_abs_sub (wave mom S head x) (wave mom S amp x)]

theorem bounds (facts : Facts) : Claim Numerics.lower ∧ ¬Claim Numerics.upper := by
  obtain ⟨⟨-, near, tol, light⟩, -, -, ⟨-, one, pos⟩, -, hL, hU, -⟩ := id facts
  --> near : 0 < Numerics.nearTolerance;  tol : Numerics.nearTolerance ≤ Numerics.tolerance
  --> light : Numerics.light * Numerics.tolerance ^ 2 ≤ Numerics.nearTolerance ^ 2;  one : 0 < Numerics.one
  --> pos : 0 < Numerics.minimum / Numerics.one
  --> hL : Numerics.lower ≤ Numerics.energy - Numerics.mean - (Numerics.total * Numerics.variance + 4 * Numerics.first * Numerics.second + 2 * Numerics.second ^ 2) / Numerics.minimum ^ 4
  --> hU : Numerics.energy + Numerics.mean < Numerics.upper
  have supp := fun n (nz : amp n ≠ 0) => (close n 0 (by simp [Step]) (by rwa [add_zero])).1
  --> supp : ∀ (n : Z4), amp n ≠ 0 → n ∈ cube (Numerics.span + 1)
  have good := by_cover
    ⟨fun n => by simp only [res_symm.1, speed_symm.1], fun n => by simp only [res_symm.2, speed_symm.2]⟩
    (fun n c => (covered_facts facts c).1)
    fun n z => by rw [z, abs_zero]; /-> n : Z4;  z : res n = 0  ⊢ 0 ≤ Numerics.tolerance ∧ (Numerics.nearTolerance < 0 → 13.35 < speed mom n) -/ exact ⟨by linarith, fun _ => by linarith⟩
  --> good : ∀ (n : Z4), |res n| ≤ Numerics.tolerance ∧ (Numerics.nearTolerance < |res n| → 13.35 < speed mom n)
  have hW : ∑ n ∈ cube (Numerics.span + 1), |amp n| * heavy n ≤ Numerics.total := by
    rw [cover_sum ⟨fun n => by simp only [heavy, amp_symm.1, speed_symm.1],
      fun n => by simp only [heavy, amp_symm.2, speed_symm.2]⟩ (fun n h => by simp [h]) supp,
      Numerics.total]
    --> ⊢ 16 * ∑ s ∈ range Numerics.rows, ∑ t ∈ range Numerics.cols, ∑ n ∈ tileSet s t, |amp n| * heavy n * weight n ≤ 16 * ∑ s ∈ range Numerics.rows, ∑ t ∈ range Numerics.cols, Numerics.mass s t
    gcongr with s hs t ht
    --> s : ℕ;  hs : s ∈ range Numerics.rows;  t : ℕ;  ht : t ∈ range Numerics.cols
    --> ⊢ ∑ n ∈ tileSet s t, |amp n| * heavy n * weight n ≤ Numerics.mass s t
    exact (tile_facts facts (mem_range.1 hs) (mem_range.1 ht)).1
  have hM := (sum_le_sum fun n _ => le_heavy n).trans hW
  --> hM : ∑ i ∈ cube (Numerics.span + 1), |amp i| ≤ Numerics.total
  have part := fun m hm => split_cost mom (S := cube (Numerics.span + 1)) (m := m) (W := 4096)
    (R := 4 * Numerics.span + 5) (N := (2 * Numerics.span + 3) ^ 4) (by positivity)
    (by rw [card_cube]; push_cast; /-> m : Z4;  hm : m ∈ cube (Numerics.span + 1)  ⊢ (2 * (↑Numerics.span + 1) + 1) ^ 4 ≤ (2 * ↑Numerics.span + 3) ^ 4 -/ exact le_of_eq (by ring))
    (fun n a m b => by
      --> m✝ : Z4;  hm : m✝ ∈ cube (Numerics.span + 1);  n : Z4;  a : n ∈ cube (Numerics.span + 1);  m : Z4
      --> b : m ∈ cube (Numerics.span + 1)  ⊢ Far mom (4 * ↑Numerics.span + 5) (n - m)
      convert far_of (r := 2 * Numerics.span + 2) (n := n - m) ?_ using 1
      --> ⊢ 4 * ↑Numerics.span + 5 = 2 * ↑(2 * ↑Numerics.span + 2) + 1
      · push_cast; /-> ⊢ 4 * ↑Numerics.span + 5 = 2 * (2 * ↑Numerics.span + 2) + 1 -/ ring
      --> ⊢ Within (2 * ↑Numerics.span + 2) (n - m)
      · simp only [mem_cube, Within, Prod.fst_sub, Prod.snd_sub] at a b ⊢; omega)
    (fun n => (good n).1) (by rw [Numerics.light] at light; linarith) (by norm_num)
    (fun n => (good n).2) (cost_le facts _) hm
  --> part : ∀ m ∈ cube (Numerics.span + 1), ∑ n ∈ cube (Numerics.span + 1), res n ^ 2 / ksq mom (n - m) ≤ (if speed mom m ≤ 13.35 then 1 else 4096) * (Numerics.fastCost + Numerics.nearTolerance ^ 2 * (9 * (4 * ↑Numerics.span + 5) ^ 2 * (1 + Real.log ((2 * ↑Numerics.span + 3) ^ 4))))
  have hQ : ∑ n ∈ cube (Numerics.span + 1), amp n * res n = Numerics.overlap := by
    rw [cover_sum ⟨by simp [amp_symm.1, res_symm.1], by simp [amp_symm.2, res_symm.2]⟩
      (fun n h => by simp [h]) supp, Numerics.overlap]
    --> ⊢ 16 * ∑ s ∈ range Numerics.rows, ∑ t ∈ range Numerics.cols, ∑ n ∈ tileSet s t, amp n * res n * weight n = 16 * ∑ s ∈ range Numerics.rows, ∑ t ∈ range Numerics.cols, Numerics.tile s t
    exact congrArg _ (sum_congr rfl fun s hs => sum_congr rfl fun t ht =>
      (tile_facts facts (mem_range.1 hs) (mem_range.1 ht)).2.2)
  rw [Numerics.mean] at hL hU
  --> hL : Numerics.lower ≤ Numerics.energy - Numerics.hop * |Numerics.overlap| / Numerics.minimum ^ 2 - …
  --> hU : Numerics.energy + Numerics.hop * |Numerics.overlap| / Numerics.minimum ^ 2 < Numerics.upper
  refine enclosure mom lasers (T := cube (2 * Numerics.span + 2)) amp_symm.even supp
    (fun j _ n h => h.elim (fun h => (close n _ (step_beam j) h).1)
      fun h => (close n _ (step_back j) h).1)
    (fun n a m b => ?_) ?_ ?_ ?_ (fun n a m b => ?_) ((div_pos_iff_of_pos_right one).1 pos)
    (minimum_le facts supp hM) hM (fun n => ?_) ?_ ?_ Numerics.first.eq_1
    Numerics.second.eq_1 hL hU
  --> n : Z4;  a : n ∈ cube (Numerics.span + 1);  m : Z4;  b : m ∈ cube (Numerics.span + 1)
  --> ⊢ n - m ∈ cube (2 * Numerics.span + 2)
  · simp only [mem_cube, Within, Prod.fst_sub, Prod.snd_sub] at a b ⊢; omega
  --> ⊢ 0 ∈ cube (2 * Numerics.span + 2)
  · simp only [mem_cube, Within, Prod.fst_zero, Prod.snd_zero]; /-> ⊢ (-↑(2 * Numerics.span + 2) ≤ 0 ∧ 0 ≤ ↑(2 * Numerics.span + 2)) ∧ (-↑(2 * Numerics.span + 2) ≤ 0 ∧ 0 ≤ ↑(2 * Numerics.span + 2)) ∧ (-↑(2 * Numerics.span + 2) ≤ 0 ∧ 0 ≤ ↑(2 * Numerics.span + 2)) ∧ -↑(2 * Numerics.span + 2) ≤ 0 ∧ 0 ≤ ↑(2 * Numerics.span + 2) -/ omega
  --> ⊢ ↑(#(cube (2 * Numerics.span + 2))) ≤ Numerics.count
  · rw [card_cube, Numerics.count]; push_cast; /-> ⊢ (2 * (2 * ↑Numerics.span + 2) + 1) ^ 4 ≤ (4 * ↑Numerics.span + 5) ^ 4 -/ exact le_of_eq (by ring)
  --> ⊢ 0 ≤ Numerics.crowding
  · rw [Numerics.crowding]; /-> ⊢ 0 ≤ 8 * ↑Numerics.span + 9 -/ positivity
  --> n : Z4;  a : n ∈ cube (2 * Numerics.span + 2);  m : Z4;  b : m ∈ cube (2 * Numerics.span + 2)
  --> ⊢ Far mom Numerics.crowding (n - m)
  · convert far_of (r := 4 * Numerics.span + 4) (n := n - m) ?_ using 1
    --> ⊢ Numerics.crowding = 2 * ↑(4 * ↑Numerics.span + 4) + 1
    · rw [Numerics.crowding]; push_cast; /-> ⊢ 8 * ↑Numerics.span + 9 = 2 * (4 * ↑Numerics.span + 4) + 1 -/ ring
    --> ⊢ Within (4 * ↑Numerics.span + 4) (n - m)
    · simp only [mem_cube, Within, Prod.fst_sub, Prod.snd_sub] at a b ⊢; omega
  --> n : Z4  ⊢ |resid mom beam Numerics.energy amp n| ≤ Numerics.hop * Numerics.tolerance
  · rw [resid_eq, abs_mul, abs_of_pos hop_pos]; /-> ⊢ Numerics.hop * |res n| ≤ Numerics.hop * Numerics.tolerance -/ exact mul_le_mul_of_nonneg_left (good n).1 hop_pos.le
  --> ⊢ |∑ n ∈ cube (Numerics.span + 1), amp n * resid mom beam Numerics.energy amp n| ≤ Numerics.hop * |Numerics.overlap|
  · simp only [resid_eq, mul_left_comm (amp _)]
    --> ⊢ |∑ x ∈ cube (Numerics.span + 1), Numerics.hop * (amp x * res x)| ≤ Numerics.hop * |Numerics.overlap|
    rw [← mul_sum, hQ, abs_mul, abs_of_pos hop_pos]
  --> ⊢ ∑ m ∈ cube (Numerics.span + 1), |amp m| * ∑ n ∈ cube (Numerics.span + 1), resid mom beam Numerics.energy amp n ^ 2 / ksq mom (n - m) ≤ Numerics.variance
  · rw [Numerics.variance]
    --> ⊢ … ≤ Numerics.total * (Numerics.hop ^ 2 * (Numerics.fastCost + Numerics.nearTolerance ^ 2 * (9 * (4 * ↑Numerics.span + 5) ^ 2 * (1 + Real.log ((2 * ↑Numerics.span + 3) ^ 4)))))
    generalize Numerics.fastCost + _ = X at part ⊢
    --> X : ℝ;  part : ∀ m ∈ cube (Numerics.span + 1), … ≤ … * X
    --> ⊢ … ≤ Numerics.total * (Numerics.hop ^ 2 * X)
    have X0 : 0 ≤ X := by
      have := (sum_nonneg fun n _ => div_nonneg (sq_nonneg _) (ksq_nonneg _ _)).trans
        (part 0 (by simp only [mem_cube, Within, Prod.fst_zero, Prod.snd_zero]; /-> ⊢ (-↑(Numerics.span + 1) ≤ 0 ∧ 0 ≤ ↑(Numerics.span + 1)) ∧ (-↑(Numerics.span + 1) ≤ 0 ∧ 0 ≤ ↑(Numerics.span + 1)) ∧ (-↑(Numerics.span + 1) ≤ 0 ∧ 0 ≤ ↑(Numerics.span + 1)) ∧ -↑(Numerics.span + 1) ≤ 0 ∧ 0 ≤ ↑(Numerics.span + 1) -/ omega))
      --> this : 0 ≤ (if speed mom 0 ≤ 13.35 then 1 else 4096) * X
      split_ifs at this <;> linarith
    refine le_trans ?_ (mul_le_mul_of_nonneg_right hW (by positivity))
    --> ⊢ … ≤ (∑ n ∈ cube (Numerics.span + 1), |amp n| * heavy n) * (Numerics.hop ^ 2 * X)
    rw [sum_mul]
    --> ⊢ … ≤ ∑ i ∈ cube (Numerics.span + 1), |amp i| * heavy i * (Numerics.hop ^ 2 * X)
    refine sum_le_sum fun m hm => ?_
    --> m : Z4;  hm : m ∈ cube (Numerics.span + 1)  ⊢ … ≤ |amp m| * heavy m * (Numerics.hop ^ 2 * X)
    simp only [resid_eq, mul_pow, mul_div_assoc, ← mul_sum, heavy]
    --> ⊢ |amp m| * (Numerics.hop ^ 2 * ∑ i ∈ cube (Numerics.span + 1), res i ^ 2 / ksq mom (i - m)) ≤ (|amp m| * if speed mom m ≤ 13.35 then 1 else 4096) * (Numerics.hop ^ 2 * X)
    linarith [mul_le_mul_of_nonneg_left (part m hm) (by positivity : 0 ≤ |amp m| * Numerics.hop ^ 2)]

end QC

theorem main : Facts → Claim (2.70470986564147417697066124185307405662804701404883047156052696712753372620724649924453804128863176344469662500563606015353591749395335371140583364945902683608242146745542147411553307645597112455481035109916110660438804274277340850063777640451092331943381350352459761021770005756964916991356277294847144384487722164556521499268539159949064114490606240603894719844626937287036065769837427892425895379288901283393456988459177040072714102709409313123441030868787661367601537502307137553441546055539553734430457241277744753543764735321647660880403962579689181714628875114048824240452481008807183057516903547611800420965057623625097599994034354190) ∧ ¬Claim (2.70470986564147417697066124185307405662804701404883047156052696712753372620724649924453804128863176344469662500563606015353591749395335371140583364945902683608242146745542147411553307645597112455481035109916110660438804274277340850063777640451092331943381350352459761021770005756964916991356277294847144384487722164556521499268539159949064114490606240603894719844626937287036065769837427892425895379288901283393456988459177040072714102709409313123441030868787661367601537502307137553441546055539553734430457241277744753543764735321647660880403962579689181714628875114048824240452481008807183057516903547611800420965057623625097599994035183471) :=
  QC.bounds
```
